# BeLi₂H₂⁺ near a given geometry: bounds proved in Lean

## Problem

I want rigorous lower and upper bounds on the minimum of the ground-state energy of BeLi₂H₂⁺ (11 electrons), in hartree, over all geometries in which every nucleus is within 0.15 bohr of its position in the Lean file below. The Hamiltonian is the nonrelativistic Coulomb one, with point nuclei clamped at each geometry, and the energy includes their repulsion.

## Result

The exact value is between -35.09846 and -30.51397. The bounds differ by 13% of the size of the lower one.

## The claim in Lean 4

```lean
import Mathlib

open MeasureTheory

abbrev Space := EuclideanSpace ℝ (Fin 3)

/-- `N` quantum particles: their masses, their potential energy, and a condition on their wave function. -/
structure Particles (N : ℕ) where
  mass : Fin N → ℝ
  potential : (Fin N → Space) → ℝ
  Allowed : ((Fin N → Space) → ℝ) → Prop

def Particles.IsState {N : ℕ} (S : Particles N) (ψ : (Fin N → Space) → ℝ) : Prop :=
  ContDiff ℝ (⊤ : ℕ∞) ψ ∧ HasCompactSupport ψ ∧ S.Allowed ψ ∧ ∫ x, ψ x ^ 2 = 1

noncomputable def kinetic {N : ℕ} (mass : Fin N → ℝ) (ψ : (Fin N → Space) → ℝ)
    (x : Fin N → Space) : ℝ :=
  ∑ i, ∑ k, fderiv ℝ ψ x (Pi.single i (EuclideanSpace.single k 1)) ^ 2 / (2 * mass i)

noncomputable def Particles.energy {N : ℕ} (S : Particles N) (ψ : (Fin N → Space) → ℝ) : ℝ :=
  ∫ x, (kinetic S.mass ψ x + S.potential x * ψ x ^ 2)

noncomputable def Particles.groundEnergy {N : ℕ} (S : Particles N) : ℝ :=
  sInf (S.energy '' {ψ | S.IsState ψ})

/-- The Pauli principle for electrons, of which the first `up` have spin up and the rest spin down. -/
def Pauli {N : ℕ} (up : ℕ) (ψ : (Fin N → Space) → ℝ) : Prop :=
  ∀ i j : Fin N, i ≠ j → (i.val < up ↔ j.val < up) → ∀ x, ψ (x ∘ Equiv.swap i j) = -ψ x

/-- The Coulomb energy of electrons at `x`, among nuclei given as (charge, position). -/
noncomputable def coulomb {N : ℕ} (nuclei : List (ℝ × Space)) (x : Fin N → Space) : ℝ :=
  ∑ i, ((∑ j ∈ Finset.Iio i, 1 / ‖x i - x j‖) - (nuclei.map fun n => n.1 / ‖x i - n.2‖).sum)

/-- The Coulomb repulsion of the nuclei, with each pair counted once. -/
noncomputable def nuclearRepulsion : List (ℝ × Space) → ℝ
  | [] => 0
  | n :: rest => (rest.map fun m => n.1 * m.1 / ‖n.2 - m.2‖).sum + nuclearRepulsion rest

/-- `N` electrons, `up` of them with spin up, among fixed nuclei. -/
noncomputable def molecule (N up : ℕ) (nuclei : List (ℝ × Space)) : Particles N where
  mass _ := 1
  potential x := coulomb nuclei x + nuclearRepulsion nuclei
  Allowed := Pauli up

/-- The same particles, with a further condition on their wave function. -/
def Particles.restrict {N : ℕ} (S : Particles N) (P : ((Fin N → Space) → ℝ) → Prop) : Particles N :=
  { S with Allowed := fun ψ => S.Allowed ψ ∧ P ψ }

/-- The same particles, with `V` added to their potential energy. -/
def Particles.perturb {N : ℕ} (S : Particles N) (V : (Fin N → Space) → ℝ) : Particles N :=
  { S with potential := fun x => S.potential x + V x }

/-- The energy levels, by the min-max principle. They are counted from 0, with multiplicity. -/
noncomputable def Particles.level {N : ℕ} (S : Particles N) (k : ℕ) : ℝ :=
  sInf {E | ∃ ψ : Fin (k + 1) → (Fin N → Space) → ℝ, ∀ c : Fin (k + 1) → ℝ, ∑ a, c a ^ 2 = 1 →
    S.IsState (∑ a, c a • ψ a) ∧ S.energy (∑ a, c a • ψ a) ≤ E}

noncomputable def mean {N : ℕ} (f ψ : (Fin N → Space) → ℝ) : ℝ :=
  ∫ x, f x * ψ x ^ 2

/-- The value of `A` in the ground state, or its least value if there are several: the lower limit of
`A ψ` as the energy of `ψ` tends to the lowest. -/
noncomputable def Particles.groundValue {N : ℕ} (S : Particles N) (A : ((Fin N → Space) → ℝ) → ℝ) : ℝ :=
  sSup {a | ∃ ε > 0, ∀ ψ, S.IsState ψ → S.energy ψ ≤ S.groundEnergy + ε → a ≤ A ψ}

/-- The ground-state energy with nuclei of the given charges at `R`. -/
noncomputable def surface (N up : ℕ) {M : ℕ} (charges : Fin M → ℝ) (R : Fin M → Space) : ℝ :=
  (molecule N up (List.ofFn fun a => (charges a, R a))).groundEnergy

noncomputable def energyAt : (Fin 5 → Space) → ℝ :=
  surface 11 6 ![4, 3, 3, 1, 1]

noncomputable def sites : Fin 5 → Space :=
  ![!₂[0, 0, 0.542], !₂[0, 4.444, -0.899], !₂[0, -4.444, -0.899],
    !₂[0, -2.363, 1.612], !₂[0, 2.363, 1.612]]

noncomputable def quantity : ℝ :=
  sInf (energyAt '' {R | ∀ a, ‖R a - sites a‖ ≤ 0.15})

def Claim (bound : ℝ) : Prop :=
  bound ≤ quantity
```

## Numerical facts

These assertions were checked in ball arithmetic. The proof assumes them, as the proposition `Facts` about exact real numbers, with their definitions in the namespace `Numerics`. A body of `...` stands for an array in the certificate.

```python
# Left out here: 62 repetitive lines, which define qm_gauss_derivative, qm_gauss_coefficient, qm_boys_down, qm_hermite_coulomb, qm_expansion, qm_product, qm_overlap, qm_slopes, qm_triple.

def rr(t: Nat, i: Nat) -> Real: ...
def th0(t: Nat, i: Nat) -> Real: ...
def sv0(t: Nat, i: Nat) -> Real: ...
def raw(t: Nat, l: Nat, a: Nat, i: Nat) -> Real: ...
def nP(t: Nat) -> Nat: ...
def cC(t: Nat, l: Nat, k: Nat) -> Real: ...
def cE(t: Nat, l: Nat, k: Nat) -> Real: ...
def cU(t: Nat, l: Nat) -> Real: ...
def zz(t: Nat) -> Nat:
    return 4 if t==0 else 3 if t==1 else 1
def th(t: Nat, i: Nat) -> Real:
    return th0(t,i) if i<600 else real(0)
def sv(t: Nat, i: Nat) -> Real:
    return sv0(t,i) if i<600 else real(0)
def zi(t: Nat, i: Nat) -> Real:
    return real(zz(t)) if i<600 else real(0)
def hh(t: Nat, i: Nat) -> Real:
    return rr(t,i+1)-rr(t,i)
def fc(t: Nat, l: Nat, a: Nat, i: Nat) -> Real:
    return real(0) if i==0 or 600<=i or (a<6 and nP(t)<=i) else raw(t,l,a,i)
@table(3,4,10)
def fn(t: Nat, l: Nat, a: Nat) -> Real:
    return sum(hh(t,i)*fc(t,l,a,i)**2 for i in range(600))
@table(3,4,10,601)
def fm(t: Nat, l: Nat, a: Nat, i: Nat) -> Real:
    return fc(t,l,a,i)/sqrt(fn(t,l,a))
def iA(k: Nat) -> Nat:
    return 1 if k==1 or k==11 else 0 if k==2 else k-1
def iB(k: Nat) -> Nat:
    return 1 if k==11 else k-1
@table(3,4,12)
def cM(t: Nat, l: Nat, k: Nat) -> Real:
    return cU(t,l)+cC(t,l,1)**2/cE(t,l,11) if k==0 else cC(t,l,1) if k<3 else -cE(t,l,k) if k<7 or k==11 else cE(t,l,k)
def sg(t: Nat, i: Nat) -> Real:
    return zz(t)/(rr(t,i)*rr(t,i+1))
def rV(t: Nat, l: Nat, i: Nat) -> Real:
    return sv(t,i)+th(t,i)*(real(l)*(real(l)+1))/(2*rr(t,i+1)**2)-sg(t,i)*(rr(t,i)+rr(t,i+1))/2
def rK(t: Nat, l: Nat, i: Nat) -> Real:
    return real(0) if i==0 else th(t,i)/2-hh(t,i)**2*(abs(rV(t,l,i))+sg(t,i)*hh(t,i)/2*(1+1/(hh(t,i)/rr(t,i+1))))
def rD(t: Nat, l: Nat, i: Nat) -> Real:
    return real(1) if i==0 else hh(t,i)*(rV(t,l,i)-sg(t,i)*hh(t,i)/2*(hh(t,i)/rr(t,i+1)))
def rA(t: Nat, i: Nat) -> Real:
    return real(1) if i==0 else th(t,i)/2/rr(t,i)
def rB(t: Nat, i: Nat) -> Real:
    return real(zz(t)) if i==0 else th(t,i)/2/rr(t,i+1)
def rL(t: Nat, l: Nat, i: Nat, k: Nat) -> Real:
    w = 2*rK(t,l,i)/hh(t,i)
    return w+rA(t,i) if k==0 else 2*w+rD(t,l,i) if k==2 else w-rB(t,i) if k==4 else -2*w
@table(3,4,10,1201)
def ov(t: Nat, l: Nat, a: Nat, p: Nat) -> Real:
    return sum(fm(t,l,a,i)*hh(t,i) if p==2*i+1 else real(0) for i in range(600))
def rH(t: Nat, l: Nat, p: Nat, q: Nat) -> Real:
    return sum(sum((rL(t,l,i,k) if q==2*i+(k+1)//2 else real(0)) if p==2*i+k//2 else real(0) for k in range(5)) for i in range(600)) if p==q or p+1==q else real(0)
assert all(rr(t,0)==0 and nP(t)<=600 and all(0<hh(t,i) for i in range(1100)) and all(0<th(t,i) for i in range(600)) and rr(t,1)*(2*real(zz(t))**2/th(t,0)+abs(sv(t,0)))<=zz(t) and all(0<=rK(t,l,i) for l in range(5) for i in range(600)) and all(0<fn(t,l,a) for l in range(4) for a in range(10)) and psd(1201,lambda p,q:rH(t,4,p,q)) and all(psd(1201,lambda p,q:rH(t,l,p,q)+sum(cM(t,l,k)*(ov(t,l,iA(k),p)*ov(t,l,iB(k),q)) for k in range(12))) for l in range(4)) for t in range(3))

def wid(k: Nat) -> Real: ...
def kP(t: Nat) -> Nat: ...
def cJ(t: Nat) -> Real: ...
@table(3)
def muP(t: Nat) -> Real:
    return 1/sqrt(wid(kP(t))+wid(kP(t)))
@table(301)
def tt(c: Nat) -> Real:
    return 1-2*(1-c/300)**2
def uu(t: Nat, i: Nat, j: Nat, c: Nat) -> Real:
    return sqrt(max(rr(t,i+1)-rr(t,j),rr(t,j+1)-rr(t,i))**2+2*rr(t,i+1)*rr(t,j+1)*(1-tt(c)))
def ww(t: Nat, i: Nat, j: Nat, c: Nat) -> Real:
    u = uu(t,i,j,c)
    return (1-erf(muP(t)*u))/u
@table(3,600,600,4)
def kap(t: Nat, i: Nat, j: Nat, l: Nat) -> Real:
    return sum(cC(t,l,k)*(fm(t,l,iA(k),i)*fm(t,l,iB(k),j)) for k in range(7))
@table(3,600,600,4)
def pc(t: Nat, i: Nat, j: Nat, k: Nat) -> Real:
    return kap(t,i,j,0)-5/2*kap(t,i,j,2) if k==0 else 3*kap(t,i,j,1)-21/2*kap(t,i,j,3) if k==1 else 15/2*kap(t,i,j,2) if k==2 else 35/2*kap(t,i,j,3)
@table(300,7)
def mom(c: Nat, k: Nat) -> Real:
    return (tt(c+1)**(k+1)-tt(c)**(k+1))/(real(k)+1)
def cV(t: Nat, l: Nat) -> Real:
    return 2*cC(t,l,0)-cU(t,l)-sum(cC(t,l,k+3)**2/(2*cE(t,l,k+3)) for k in range(4))
def c0(t: Nat, l: Nat) -> Real:
    return -cU(t,l)-2*(cC(t,l,1)**2/cE(t,l,11))-2*sum(cE(t,l,k+7) for k in range(4))
def eA(t: Nat) -> Real:
    return sum((2*real(l)+1)*c0(t,l) for l in range(4))
assert all(all(all(0<cE(t,l,k) for k in range(12)) and 0<=cU(t,l) and cC(t,l,2)==cC(t,l,1) and (l==0 or (cU(t,l)==0 and cC(t,l,0)==0 and cC(t,l,1)==0)) for l in range(4)) and 0<cJ(t) and cJ(t)<=sum((2*real(l)+1)*cV(t,l) for l in range(4)) and all(0<ww(t,i,j,c) for i in range(nP(t)) for j in range(nP(t)) for c in range(300)) and sum(hh(t,i)*(hh(t,j)*(sum(pc(t,i,j,a)*sum(pc(t,i,j,b)*mom(c,a+b) for b in range(4)) for a in range(4))/ww(t,i,j,c)))/2 for i in range(nP(t)) for j in range(nP(t)) for c in range(300))<=cJ(t) for t in range(3))

def upper() -> Real: ...
def uR(a: Nat, k: Nat) -> Real: ...
def ua(p: Nat) -> Real: ...
def uX(p: Nat, k: Nat) -> Real: ...
def uC(s: Nat, i: Nat, p: Nat) -> Real: ...
def uZ(a: Nat) -> Real:
    return real(4) if a == 0 else real(3) if a < 3 else real(1)
def uo(p: Nat, q: Nat, k: Nat) -> Real:
    return qm_overlap(ua(p),uX(p,k),0,ua(q),uX(q,k),0)
@table(51,51)
def uS(p: Nat, q: Nat) -> Real:
    return prod(uo(p,q,k) for k in range(3))
@table(51,51,3)
def uE(p: Nat, q: Nat, k: Nat) -> Real:
    return qm_product(ua(p),uX(p,k),0,ua(q),uX(q,k),0,0)
@table(51,51,3)
def uM(p: Nat, q: Nat, k: Nat) -> Real:
    return (ua(p)*uX(p,k)+ua(q)*uX(q,k))/(ua(p)+ua(q))
def uT(p: Nat, q: Nat) -> Real:
    return sum(prod(qm_slopes(ua(p),uX(p,j),0,ua(q),uX(q,j),0) if j==k else uo(p,q,j) for j in range(3))/2 for k in range(3))
def uV(p: Nat, q: Nat, a: Nat) -> Real:
    return 2*pi/(ua(p)+ua(q))*(uE(p,q,0)*(uE(p,q,1)*(uE(p,q,2)*qm_hermite_coulomb(ua(p)+ua(q),0,0,0,uM(p,q,0)-uR(a,0),uM(p,q,1)-uR(a,1),uM(p,q,2)-uR(a,2)))))
def uG(p: Nat, q: Nat, r: Nat, s: Nat) -> Real:
    a = ua(p)+ua(q)
    b = ua(r)+ua(s)
    return 2*pi**2*sqrt(pi/(a+b))/(a*b)*(uE(p,q,0)*(uE(p,q,1)*(uE(p,q,2)*(uE(r,s,0)*(uE(r,s,1)*(uE(r,s,2)*qm_hermite_coulomb(a*b/(a+b),0,0,0,uM(p,q,0)-uM(r,s,0),uM(p,q,1)-uM(r,s,1),uM(p,q,2)-uM(r,s,2))))))))
def uW0(s: Nat, i: Nat, j: Nat) -> Real:
    return sum(uC(s,j,p)*sum(uS(p,q)*uC(s,i,q) for q in range(51)) for p in range(51))
@table(2,6,6)
def uW(s: Nat, i: Nat, j: Nat) -> Real:
    return uW0(s,i,j)-sum(uW(s,k,j)*uW(s,k,i)/uW(s,k,k) for k in range(i))
@table(2,6,51)
def uU(s: Nat, i: Nat, p: Nat) -> Real:
    return (uC(s,i,p)-sum(uW(s,k,i)/sqrt(uW(s,k,k))*uU(s,k,p) for k in range(i)))/sqrt(uW(s,i,i))
@table(2,51,51)
def uP(s: Nat, p: Nat, q: Nat) -> Real:
    return sum(uU(s,i,p)*uU(s,i,q) for i in range(6-s))
assert all(0<ua(p) for p in range(51))
assert all(0<uW(s,i,i) for s in range(2) for i in range(6-s))
def site(a: Nat, k: Nat) -> Real:
    return 0 if k==0 else (0 if a==0 else 4.444 if a==1 else -4.444 if a==2 else -2.363 if a==3 else 2.363) if k==1 else (0.542 if a==0 else -0.899 if a<3 else 1.612)
assert all(sqrt(sum((uR(a,k)-site(a,k))**2 for k in range(3)))<=0.15 for a in range(5))
assert show(sum(uZ(a)*uZ(b)/sqrt(sum((uR(a,k)-uR(b,k))**2 for k in range(3))) for a in range(5) for b in range(a))+sum((uP(0,p,q)+uP(1,p,q))*(uT(p,q)-sum(uZ(a)*uV(p,q,a) for a in range(5))) for p in range(51) for q in range(51))+sum(((uP(0,p,q)+uP(1,p,q))*(uP(0,r,s)+uP(1,r,s))-uP(0,p,s)*uP(0,q,r)-uP(1,p,s)*uP(1,q,r))*uG(p,q,r,s) for p in range(51) for q in range(51) for r in range(51) for s in range(51))/2) < upper()

def qq(t: Nat, a: Nat) -> Real: ...
def vw(a: Nat) -> Real: ...
def lw(t: Nat, k: Nat, i: Nat) -> Real: ...
def tU(t: Nat, k: Nat, m: Nat) -> Real: ...
def tT(t: Nat, m: Nat) -> Real: ...
def ia(t: Nat, m: Nat) -> Nat: ...
def ib(t: Nat, m: Nat) -> Nat: ...
def ph0(i: Nat, j: Nat, k: Nat) -> Real: ...
def lv0(i: Nat, j: Nat, k: Nat) -> Nat: ...
def pC(a: Nat, b: Nat) -> Real: ...
def ee() -> Real: ...
def lower() -> Real: ...
def ty(a: Nat) -> Nat:
    return (a+1)//2
def nd(a: Nat, b: Nat) -> Nat:
    return (a-b)+(b-a)
def hN(k: Nat) -> Nat:
    return 101 if k==0 else 190 if k==1 else 126
def off(k: Nat) -> Nat:
    return 5050 if k==0 else 9500 if k==1 else 5950
def sN(a: Nat, k: Nat) -> Nat:
    return 5050 if k==0 else (9500 if a==0 else 13944 if a==1 else 5056 if a==2 else 7137 if a==3 else 11863) if k==1 else (6492 if a==0 else 5051 if a<3 else 7562)
def d2(a: Nat, k: Nat, i: Nat) -> Nat:
    return nd(50*i+25,sN(a,k))**2
def mi(a: Nat, i: Nat, j: Nat, k: Nat) -> Nat:
    return min((d2(a,0,i)+d2(a,1,j)+d2(a,2,k))//5000,5000)
def ph(i: Nat, j: Nat, k: Nat) -> Real:
    return ph0(nd(2*i,201)//2,nd(2*j,379)//2,k)
def lv(i: Nat, j: Nat, k: Nat) -> Nat:
    return lv0(nd(2*i,201)//2,nd(2*j,379)//2,k)%22
@table(202,380,252)
def gT(i: Nat, j: Nat, k: Nat) -> Real:
    return 1-sum(tT(ty(a),mi(a,i,j,k)) for a in range(5))
def fl(i: Nat, j: Nat, k: Nat, a: Nat, b: Nat, c: Nat) -> Real:
    return min(gT(i,j,k),gT(a,b,c))*(1-ph(a,b,c)/ph(i,j,k))
def nU(k: Nat, i: Nat) -> Nat:
    return min(i+1,2*hN(k)-1)
def bd(k: Nat, i: Nat, x: Real) -> Real:
    return min(0,x) if i==0 or i==2*hN(k)-1 else x
def sl(q: Real, w: Real, a: Real, b: Real) -> Real:
    m = 1/sqrt(w)
    return q*(2*m/sqrt(pi)*boys(0,m**2*(b if 0<=q else a)**2))
def sb(t: Nat, i: Nat, j: Nat) -> Real:
    return rr(t,i)+hh(t,i)*j/16
@table(5,5)
def sD(a: Nat, b: Nat) -> Real:
    return sqrt(sum((site(a,k)-site(b,k))**2 for k in range(3)))
def sd(a: Nat, b: Nat, j: Nat) -> Real:
    return sD(a,b)-0.3+j/10000
def selfE(t: Nat) -> Real:
    return sum(qq(t,a)*(2*(1/sqrt(vw(a)+vw(b)))/sqrt(pi))*qq(t,b) for a in range(6) for b in range(6))
assert all(0<vw(a) for a in range(6))
assert all(0<wid(k) for k in range(22))
assert all(lw(t,k,i)<=sum(sl(qq(t,a),wid(k)+vw(a),sb(t,i,j),sb(t,i,j+1)) for a in range(6))-(sv0(t,i) if i<600 else zz(t)/sb(t,i,j)) for t in range(3) for k in range(22) for i in range(1100) for j in range(16))
assert all(lw(t,k,1100)<=sum(-abs(qq(t,a))*(1/rr(t,1100)) for a in range(6))-zz(t)/rr(t,1100) for t in range(3) for k in range(22))
assert all(ia(t,m)<=1100 and (ia(t,m)==0 or rr(t,ia(t,m))+0.1934<=sqrt(m/200)) and (1100<ib(t,m) or (m<5000 and sqrt((real(m)+1)/200)+0.1934<rr(t,ib(t,m)))) and all(i<ia(t,m) or ib(t,m)<=i or (th(t,i)<=tT(t,m) and all(tU(t,k,m)<=lw(t,k,i) for k in range(22))) for i in range(1101)) for t in range(3) for m in range(5001))
assert all(0<=gT(i,j,k) and 0<ph(i,j,k) and all(nP(ty(a))<=ia(ty(a),mi(a,i,j,k)) or wid(kP(ty(a)))<=wid(lv(i,j,k)) for a in range(5)) and ee()<=sum(tU(ty(a),lv(i,j,k),mi(a,i,j,k)) for a in range(5))-1/sqrt(2*pi*wid(lv(i,j,k)))+200*(bd(0,i,fl(i,j,k,nU(0,i),j,k))+bd(0,i,fl(i,j,k,i-1,j,k))+bd(1,j,fl(i,j,k,i,nU(1,j),k))+bd(1,j,fl(i,j,k,i,j-1,k))+bd(2,k,fl(i,j,k,i,j,nU(2,k)))+bd(2,k,fl(i,j,k,i,j,k-1))) for i in range(202) for j in range(380) for k in range(252))
assert all(rr(ty(a),nP(ty(a)))+rr(ty(b),nP(ty(b)))+0.3<sD(a,b) and all(0<sd(a,b,j) and pC(a,b)<=real(zz(ty(a)))*zz(ty(b))/sd(a,b,j+1)+sum(sl(-(qq(ty(a),c)*qq(ty(b),d)),vw(c)+vw(d),sd(a,b,j),sd(a,b,j+1)) for c in range(6) for d in range(6)) for j in range(6000)) for a in range(5) for b in range(a))
assert lower()<=show(11*ee()+sum(eA(ty(a)) for a in range(5))+sum(sum(pC(a,b) for b in range(a))-selfE(ty(a))/2 for a in range(5)))
assert all(0<wid(kP(t)) for t in range(3))

assert -35.09846<=lower()
assert upper()<=-30.51397
```

The certificate's arrays, by value or by size: uR: 5 × 3; ua: 51; uX: 51 × 3; uC: 2 × 6 × 51; rr: 3 × 1101; th0: 3 × 600; sv0: 3 × 600; raw: 3 × 4 × 10 × 600; nP = [519, 536, 2]; cC: 3 × 4 × 7; cE: 3 × 4 × 12; cU = [[1.1261139200418904, 0.0, 0.0, 0.0], [0.9339004962695268, 0.0, 0.0, 0.0], [1.998899999585594e-06, 0.0, 0.0, 0.0]]; cJ = [1.0756491078866548, 0.8894961747122957, 1.0000041440605174e-10]; kP = [6, 10, 0]; wid: 22; vw = [0.03, 0.15, 0.5, 1.2, 2.8, 6.0]; qq: 3 × 6; lw: 3 × 22 × 1101; tU: 3 × 22 × 5001; tT: 3 × 5001; ia: 3 × 5001; ib: 3 × 5001; ph0: 101 × 190 × 252; lv0: 101 × 190 × 252; pC: 5 × 5; ee = -0.7017368568758509; lower = -35.09844508524518; upper = -30.513984321930764.

The calls to `show` printed:

```text
[-30.51399431621918976095391 +/- 1.78e-24]
[-35.09844498524517137030276 +/- 2.65e-24]
```

## Proof

Comments that start with `-->` or `/->` are Lean's own output: what is new in the first goal and its hypotheses before the next tactic, apart from very long entries. In them, … is a subterm that hasn't changed since that goal or hypothesis was last shown.

```lean
-- Left out here: 1253 repetitive declarations (Config, unit, unitOf, …, nuclearRepulsion_nucleiOf).
section
namespace W
open QM Finset
noncomputable section
structure FR {X Y : Type} [MeasurableSpace X] [MeasurableSpace Y] (f : X → Y) : Prop where
  m : Measurable f
  f : (Set.range f).Finite
section
variable {X Y Z : Type} [MeasurableSpace X] [MeasurableSpace Y] [MeasurableSpace Z]
lemma FR.pre {f : X → Y} (h : FR f) {g : Z → X} (hg : Measurable g) : FR fun x => f (g x) :=
  ⟨h.m.comp hg,h.f.subset (Set.range_comp_subset_range g f)⟩
lemma FR.pair {f : X → Y} {g : X → Z} (h : FR f) (k : FR g) : FR fun x => (f x,g x) :=
  ⟨h.m.prodMk k.m,(h.f.prod k.f).subset (by rintro _ ⟨x,rfl⟩; /-> x : X  ⊢ (fun x => (f x, g x)) x ∈ Set.range f ×ˢ Set.range g -/ simp)⟩
lemma FR.slow [Countable Y] [MeasurableSingletonClass Y] {f : Space → Y} (h : FR f) (g : Y → ℝ) : Slow fun x => g (f x) := by
  obtain ⟨C,hC⟩ := (h.f.image fun y => |g y|).bddAbove
  --> C : ℝ;  hC : C ∈ upperBounds ((fun y => |g y|) '' Set.range f)
  exact .of_bounded ((measurable_of_countable g).comp h.m) C fun x => hC ⟨_,⟨x,rfl⟩,rfl⟩
lemma FR.loc {f : ℝ → ℕ} (h : FR f) (g : ℕ → ℝ) {k : ℝ → ℝ} (hk : Continuous k) : LocallyIntegrable fun x => g (f x)*k x := by
  obtain ⟨C,hC⟩ := (h.f.image fun y => |g y|).bddAbove
  --> C : ℝ;  hC : C ∈ upperBounds ((fun y => |g y|) '' Set.range f)
  refine locallyIntegrable_iff.2 fun K hK => ?_
  --> K : Set ℝ;  hK : IsCompact K  ⊢ IntegrableOn (fun x => g (f x) * k x) K volume
  exact Integrable.bdd_mul (c:=C) (hk.continuousOn.integrableOn_compact hK) ((measurable_of_countable g).comp h.m).aestronglyMeasurable (.of_forall fun x => hC ⟨_,⟨x,rfl⟩,rfl⟩)
end
macro "ii" : tactic => `(tactic| (apply Continuous.intervalIntegrable; fun_prop))
lemma imono {f g : ℝ → ℝ} {a b : ℝ} (h : a ≤ b) (H : ∀ r ∈ Set.Icc a b, f r ≤ g r) (hf : Continuous f := by fun_prop) (hg : Continuous g := by fun_prop) : ∫ r in a..b, f r  ≤  ∫ r in a..b, g r :=
  intervalIntegral.integral_mono_on h (by ii) (by ii) H
lemma ftc {F f g : ℝ → ℝ} {a b : ℝ} (h : a ≤ b) (d : ∀ r, HasDerivAt F (f r) r) (hg : Continuous g) (H : ∀ r ∈ Set.Ioo a b, f r ≤ g r) : F b-F a  ≤  ∫ r in a..b, g r :=
  intervalIntegral.sub_le_integral_of_hasDeriv_right_of_le h (fun r _ => (d r).continuousAt.continuousWithinAt) (fun r _ => (d r).hasDerivWithinAt) hg.integrableOn_Icc H
section
variable {y z : ℝ → ℝ} {a b m : ℝ} (d : ∀ r, HasDerivAt y (z r) r) (cz : Continuous z)
include d cz
lemma osc (h : a ≤ b) : (y b-y a)^2  ≤  (b-a)*∫ r in a..b, z r^2 := …  -- left out, as it's proved elsewhere
lemma oscm (h : a<b) (hm : ∫ r in a..b, y r = (b-a)*m) {r} (hr : r ∈ Set.Icc a b) : (y r-m)^2  ≤  (b-a)*∫ r in a..b, z r^2 := by
  have cy : Continuous y := continuous_iff_continuousAt.2 fun r => (d r).continuousAt
  have D (r) := (cy.integral_hasStrictDerivAt a r).hasDerivAt
  --> D : ∀ (r : ℝ), HasDerivAt (fun u => ∫ (x : ℝ) in a..u, y x) (y r) r
  obtain ⟨s,hs,e⟩ := exists_hasDerivAt_eq_slope _ y h (fun r _ => (D r).continuousAt.continuousWithinAt) (fun r _ => D r)
  --> s : ℝ;  hs : s ∈ Set.Ioo a b;  e : y s = ((∫ (x : ℝ) in a..b, y x) - ∫ (x : ℝ) in a..a, y x) / (b - a)
  have p := sub_pos.2 h
  --> p : 0 < b - a
  have e : y s=m := by rw [e,hm]; /-> ⊢ ((b - a) * m - ∫ (x : ℝ) in a..a, y x) / (b - a) = m -/ simp [p.ne']
  have k {r s} (h1 : a ≤ r) (h2 : r ≤ s) (h3 : s ≤ b) : (y s-y r)^2  ≤  (b-a)*∫ r in a..b, z r^2 :=
    (osc d cz h2).trans (mul_le_mul (by linarith) (intervalIntegral.integral_mono_interval h1 h2 h3 (.of_forall fun _ => sq_nonneg _) (by ii)) (intervalIntegral.integral_nonneg h2 fun _ _ => sq_nonneg _) p.le)
  rw [←e]
  --> ⊢ (y r - y s) ^ 2 ≤ (b - a) * ∫ (r : ℝ) in a..b, z r ^ 2
  rcases le_total r s with l|l
  --> l : r ≤ s
  · linarith [k hr.1 l hs.2.le]
  --> l : s ≤ r
  · exact k hs.1.le l hr.2
lemma kinm (h : a<b) (hm : ∫ r in a..b, y r = (b-a)*m) : 2*((y a-m)^2+(m-y b)^2)/(b-a)  ≤  ∫ r in a..b, z r^2 := by
  have cy : Continuous y := continuous_iff_continuousAt.2 fun r => (d r).continuousAt
  have D (r) := (cy.integral_hasStrictDerivAt a r).hasDerivAt
  --> D : ∀ (r : ℝ), HasDerivAt (fun u => ∫ (x : ℝ) in a..u, y x) (y r) r
  have I (r : ℝ) := (hasDerivAt_id' r).sub_const a
  --> I : ∀ (r : ℝ), HasDerivAt (fun x => x - a) 1 r
  have p := sub_pos.2 h
  --> p : 0 < b - a
  have k (p q : ℝ) := ftc (g:=fun r => z r^2) h.le (fun r => (((((I r).const_mul q).const_add p).fun_mul (d r)).fun_sub ((D r).const_mul q)).const_mul 2 |>.fun_sub ((((I r).const_mul (p^2)).fun_add (((I r).fun_pow 2).const_mul (p*q))).fun_add (((I r).fun_pow 3).const_mul (q^2/3)))) (by fun_prop) (fun r _ => by norm_num; /-> p q r : ℝ;  x✝ : r ∈ Set.Ioo a b  ⊢ 2 * ((p + q * (r - a)) * z r) ≤ z r ^ 2 + (p ^ 2 + p * q * (2 * (r - a)) + q ^ 2 / 3 * (3 * (r - a) ^ 2)) -/ nlinarith [sq_nonneg (z r-p-q*(r-a))])
  --> k : ∀ (p q : ℝ), 2 * ((p + q * (b - a)) * y b - q * ∫ (x : ℝ) in a..b, y x) - (p ^ 2 * (b - a) + p * q * (b - a) ^ 2 + q ^ 2 / 3 * (b - a) ^ 3) - (2 * ((p + q * (a - a)) * y a - q * ∫ (x : ℝ) in a..a, y x) - (p ^ 2 * (a - a) + p * q * (a - a) ^ 2 + q ^ 2 / 3 * (a - a) ^ 3)) ≤ ∫ (r : ℝ) in a..b, z r ^ 2
  refine le_trans ?_ (k ((6*m-4*y a-2*y b)/(b-a)) (6*(y a+y b-2*m)/(b-a)^2))
  simp only [hm,sub_self,intervalIntegral.integral_same]
  generalize b-a=H at p
  --> H : ℝ;  p : 0 < H  ⊢ (long)
  refine le_trans (b:=(2*((y a-m)^2+(m-y b)^2)+2*(y a+y b-2*m)^2)/H) (by gcongr; nlinarith [sq_nonneg (y a+y b-2*m)]) (le_of_eq ?_)
  field_simp; ring
lemma potm (h : a<b) (hm : ∫ r in a..b, y r = (b-a)*m) (V : ℝ) {s e : ℝ} (hs : 0 ≤ s) (he : 0<e) :
    (b-a)*((V-s*(b-a)/2*e)*m^2-(|V|+s*(b-a)/2*(1+1/e))*((b-a)*∫ r in a..b, z r^2))  ≤  ∫ r in a..b, (V+s*(r-(a+b)/2))*y r^2 := by
  have cy : Continuous y := continuous_iff_continuousAt.2 fun r => (d r).continuousAt
  have D (r) := (cy.integral_hasStrictDerivAt a r).hasDerivAt
  --> D : ∀ (r : ℝ), HasDerivAt (fun u => ∫ (x : ℝ) in a..u, y x) (y r) r
  have O := @oscm _ _ _ _ _ d cz h hm
  --> O : ∀ {r : ℝ}, r ∈ Set.Icc a b → (y r - m) ^ 2 ≤ (b - a) * ∫ (r : ℝ) in a..b, z r ^ 2
  generalize (b-a)*∫ r in a..b, z r^2 = K at *
  --> K : ℝ;  O : ∀ {r : ℝ}, r ∈ Set.Icc a b → (y r - m) ^ 2 ≤ K
  --> ⊢ (b - a) * ((V - s * (b - a) / 2 * e) * m ^ 2 - … * K) ≤ …
  have p := sub_pos.2 h
  --> p : 0 < b - a
  have := ftc (g:=fun r => (V+s*(r-(a+b)/2))*y r^2) h.le (fun r => (((D r).const_mul (2*V*m)).fun_add ((hasDerivAt_id' r).const_mul ((-V-s*(b-a)/2*e)*m^2-(|V|+s*(b-a)/2*(1+1/e))*K))).fun_add ((((hasDerivAt_id' r).sub_const ((a+b)/2)).fun_pow 2).const_mul (s*m^2/2))) (by fun_prop) (fun r hr => by
    --> r : ℝ;  hr : r ∈ Set.Ioo a b
    --> ⊢ 2 * V * m * y r + ((-V - s * (b - a) / 2 * e) * m ^ 2 - …) * 1 + s * m ^ 2 / 2 * (↑2 * (r - (a + b) / 2) ^ (2 - 1) * 1) ≤ …
    have o := mul_le_mul_of_nonneg_left (O ⟨hr.1.le,hr.2.le⟩) (show 0 ≤ |V|+s*(b-a)/2*(1+1/e) by positivity)
    --> o : (|V| + s * (b - a) / 2 * (1 + 1 / e)) * (y r - m) ^ 2 ≤ (|V| + s * (b - a) / 2 * (1 + 1 / e)) * K
    have q (x : ℝ) : 0 ≤ e*m^2+2*m*x+1/e*x^2 := by
      have : e*m^2+2*m*x+1/e*x^2=(e*m+x)^2/e := by field_simp; /-> ⊢ e * m * (e * m + 2 * x) + x ^ 2 = (e * m + x) ^ 2 -/ ring
      rw [this]; /-> ⊢ 0 ≤ (e * m + x) ^ 2 / e -/ positivity
    have A := mul_nonneg hs (sub_pos.2 hr.1).le
    --> A : 0 ≤ s * (r - a)
    have B := mul_nonneg hs (sub_pos.2 hr.2).le
    --> B : 0 ≤ s * (b - r)
    simp only [Nat.cast_ofNat,Nat.add_one_sub_one,pow_one]
    --> ⊢ … + s * m ^ 2 / 2 * (2 * (r - (a + b) / 2) * 1) ≤ …
    linarith [mul_nonneg A (q (y r-m)),mul_nonneg B (q (m-y r)),mul_nonneg A (sq_nonneg (y r-m)),mul_le_mul_of_nonneg_right (neg_abs_le V) (sq_nonneg (y r-m))])
  --> this : (2 * V * m * ∫ (x : ℝ) in a..b, y x) + ((-V - s * (b - a) / 2 * e) * m ^ 2 - (|V| + s * (b - a) / 2 * (1 + 1 / e)) * K) * b + s * m ^ 2 / 2 * (b - (a + b) / 2) ^ 2 - ((2 * V * m * ∫ (x : ℝ) in a..a, y x) + ((-V - s * (b - a) / 2 * e) * m ^ 2 - (|V| + s * (b - a) / 2 * (1 + 1 / e)) * K) * a + s * m ^ 2 / 2 * (a - (a + b) / 2) ^ 2) ≤ ∫ (r : ℝ) in a..b, (V + s * (r - (a + b) / 2)) * y r ^ 2
  simp only [hm,intervalIntegral.integral_same] at this
  --> this : 2 * V * m * ((b - a) * m) + … + … - (2 * V * m * 0 + … + …) ≤ …
  linarith
end
def den (θ L s Z : ℝ) (R : ℝ → ℝ) (r : ℝ) := θ*((r^2*deriv R r^2+L*R r^2)/2)+(s*r^2-Z*r)*R r^2
lemma cden {θ L s Z R} (h : Test R) : Continuous (den θ L s Z R) := by
  have := h.smooth.continuous; have := h.smooth.continuous_deriv (by simp)
  --> this✝ : Continuous R;  this : Continuous (deriv R)
  unfold den; /-> ⊢ Continuous fun r => θ * ((r ^ 2 * deriv R r ^ 2 + L * R r ^ 2) / 2) + (s * r ^ 2 - Z * r) * R r ^ 2 -/ fun_prop
lemma cell0 {θ L s Z b R} (h : Test R) (hb : 0 ≤ b) (ht : 0<θ) (hL : 0 ≤ L) (H : b*(2*Z^2/θ+|s|) ≤ Z) :
    -Z*(b*R b)^2  ≤  ∫ r in (0:ℝ)..b, den θ L s Z R r := by
  have d (r) := (hasDerivAt_id' r).fun_mul (h.smooth.differentiable (by simp) r).hasDerivAt
  --> d : ∀ (r : ℝ), HasDerivAt (fun i => i * R i) (1 * R r + r * deriv R r) r
  have := ftc (g:=den θ L s Z R) hb (fun r => ((d r).fun_pow 2).const_mul (-Z)) (cden h) (fun r hr => by
    --> r : ℝ;  hr : r ∈ Set.Ioo 0 b
    --> ⊢ -Z * (↑2 * (r * R r) ^ (2 - 1) * (1 * R r + r * deriv R r)) ≤ den θ L s Z R r
    have p := hr.1
    --> p : 0 < r
    have A : r*(2*Z^2/θ-s) ≤ Z := le_trans (b:=r*(2*Z^2/θ+|s|)) (by gcongr; linarith [neg_abs_le s]) (le_trans (by gcongr; exact hr.2.le) H)
    have B := mul_le_mul_of_nonneg_right A (show 0 ≤ r*R r^2 by positivity)
    --> B : r * (2 * Z ^ 2 / θ - s) * (r * R r ^ 2) ≤ Z * (r * R r ^ 2)
    have C : 0 ≤ r^2*(θ/2*deriv R r^2+2*Z*R r*deriv R r+2*Z^2/θ*R r^2) := by
      rw [show θ/2*deriv R r^2+2*Z*R r*deriv R r+2*Z^2/θ*R r^2=(θ*deriv R r+2*Z*R r)^2/(2*θ) by field_simp; ring]; /-> ⊢ 0 ≤ r ^ 2 * ((θ * deriv R r + 2 * Z * R r) ^ 2 / (2 * θ)) -/ positivity
    have : 0 ≤ θ*L*R r^2 := by positivity
    simp only [den,Nat.cast_ofNat,Nat.add_one_sub_one,pow_one]; /-> ⊢ -Z * (2 * (r * R r) * (1 * R r + r * deriv R r)) ≤ θ * ((r ^ 2 * deriv R r ^ 2 + L * R r ^ 2) / 2) + (s * r ^ 2 - Z * r) * R r ^ 2 -/ linarith)
  --> this : -Z * (b * R b) ^ 2 - -Z * (0 * R 0) ^ 2 ≤ ∫ (r : ℝ) in 0..b, den θ L s Z R r
  simpa using this
lemma cell1 {θ L s Z a b m V σ K : ℝ} {R} (h : Test R) (ha : 0<a) (hb : a<b) (ht : 0<θ) (hL : 0 ≤ L) (hZ : 0 ≤ Z)
    (hm : ∫ r in a..b, r*R r=(b-a)*m) (hV : V=s+θ*L/(2*b^2)-σ*(a+b)/2) (hσ : σ=Z/(a*b))
    (hK : K=θ/2-(b-a)^2*(|V|+σ*(b-a)/2*(1+1/((b-a)/b)))) (K0 : 0 ≤ K) :
    2*K/(b-a)*((a*R a-m)^2+(m-b*R b)^2)+(b-a)*(V-σ*(b-a)/2*((b-a)/b))*m^2+θ/2/a*(a*R a)^2-θ/2/b*(b*R b)^2  ≤  ∫ r in a..b, den θ L s Z R r := by
  have c1 := h.smooth.continuous; have c2 := h.smooth.continuous_deriv (by simp)
  --> c1 : Continuous R;  c2 : Continuous (deriv R)
  have c3 := @cden θ L s Z R h
  --> c3 : Continuous (den θ L s Z R)
  have dR (r) := (h.smooth.differentiable (by simp) r).hasDerivAt
  --> dR : ∀ (r : ℝ), HasDerivAt R (deriv R r) r
  have d (r) := (hasDerivAt_id' r).fun_mul (dR r)
  --> d : ∀ (r : ℝ), HasDerivAt (fun i => i * R i) (1 * R r + r * deriv R r) r
  have p := sub_pos.2 hb; have b0 := ha.trans hb
  --> p : 0 < b - a;  b0 : 0 < b
  have s0 : 0 ≤ σ := by rw [hσ]; /-> ⊢ 0 ≤ Z / (a * b) -/ positivity
  have A := mul_le_mul_of_nonneg_left (kinm d (by fun_prop) hb hm) K0
  --> A : K * (2 * ((a * R a - m) ^ 2 + (m - b * R b) ^ 2) / (b - a)) ≤ K * ∫ (r : ℝ) in a..b, (1 * R r + r * deriv R r) ^ 2
  have B := potm d (by fun_prop) hb hm V s0 (div_pos p b0)
  --> B : (b - a) * ((V - σ * (b - a) / 2 * ((b - a) / b)) * m ^ 2 - (|V| + σ * (b - a) / 2 * (1 + 1 / ((b - a) / b))) * ((b - a) * ∫ (r : ℝ) in a..b, (1 * R r + r * deriv R r) ^ 2)) ≤ ∫ (r : ℝ) in a..b, (V + σ * (r - (a + b) / 2)) * (r * R r) ^ 2
  have C := ftc (g:=fun r => den θ L s Z R r-θ/2*(1*R r+r*deriv R r)^2-(V+σ*(r-(a+b)/2))*(r*R r)^2) hb.le (fun r => ((d r).fun_mul (dR r)).const_mul (-θ/2)) (by fun_prop) (fun r hr => by
    --> r : ℝ;  hr : r ∈ Set.Ioo a b
    --> ⊢ -θ / 2 * ((1 * R r + r * deriv R r) * R r + r * R r * deriv R r) ≤ den θ L s Z R r - θ / 2 * (1 * R r + r * deriv R r) ^ 2 - (V + σ * (r - (a + b) / 2)) * (r * R r) ^ 2
    have r0 := ha.trans hr.1
    --> r0 : 0 < r
    have := sub_pos.2 hr.1; have := sub_pos.2 hr.2
    --> this✝ : 0 < r - a;  this : 0 < b - r
    have e : Z=σ*a*b := by rw [hσ]; /-> ⊢ Z = Z / (a * b) * a * b -/ field_simp
    have : 0 ≤ σ*(r-a)*(b-r)*r*R r^2 := by positivity
    have : θ*L/(2*b^2)*r^2*R r^2 ≤ θ*L/2*R r^2 := le_trans (b:=θ*L/(2*b^2)*b^2*R r^2) (by gcongr; exact hr.2.le) (le_of_eq (by field_simp))
    simp only [den,hV,e]; /-> ⊢ … ≤ θ * ((r ^ 2 * deriv R r ^ 2 + L * R r ^ 2) / 2) + (s * r ^ 2 - σ * a * b * r) * R r ^ 2 - … - (s + θ * L / (2 * b ^ 2) - σ * (a + b) / 2 + σ * (r - (a + b) / 2)) * (r * R r) ^ 2 -/ linarith)
  --> C : -θ / 2 * (b * R b * R b) - -θ / 2 * (a * R a * R a) ≤ ∫ (r : ℝ) in a..b, den θ L s Z R r - θ / 2 * (1 * R r + r * deriv R r) ^ 2 - (V + σ * (r - (a + b) / 2)) * (r * R r) ^ 2
  rw [intervalIntegral.integral_sub (by ii) (by ii),intervalIntegral.integral_sub (by ii) (by ii),intervalIntegral.integral_const_mul] at C
  --> C : … ≤ ((∫ (x : ℝ) in a..b, den θ L s Z R x) - θ / 2 * ∫ (x : ℝ) in a..b, (1 * R x + x * deriv R x) ^ 2) - ∫ (x : ℝ) in a..b, (V + σ * (x - (a + b) / 2)) * (x * R x) ^ 2
  have e {x} (h : 0<x) : θ/2/x*(x*R x)^2=θ/2*x*R x^2 := by field_simp
  rw [e ha,e b0]
  --> ⊢ … + θ / 2 * a * R a ^ 2 - θ / 2 * b * R b ^ 2 ≤ ∫ (r : ℝ) in a..b, den θ L s Z R r
  linear_combination A+B+C+(∫ r in a..b, (1*R r+r*deriv R r)^2)*hK

lemma fdiff {u θ a : Space → ℝ} (hu : Test u) (hθ : Slow θ) (v : Space) {h : ℝ} (h0 : 0 ≤ h) (a0 : ∀ x, 0 ≤ a x)
    (H : ∀ x, ∀ s ∈ Set.Icc 0 h, a x ≤ θ (x+s•v)) : ∫ x, a x*(u (x+h•v)-u x)^2  ≤  h^2*∫ x, θ x*pd v u x^2 := by
  have cp := (hu.pd v).smooth.continuous
  --> cp : Continuous (pd v u)
  have m := hθ.measurable
  --> m : Measurable θ
  set g := fun x => θ x*pd v u x^2 with hg
  --> ⊢ ∫ (x : Space), a x * (u (x + h • v) - u x) ^ 2 ≤ h ^ 2 * integral volume g
  have ig : Integrable g := by rw [hg]; /-> ⊢ Integrable (fun x => θ x * pd v u x ^ 2) volume -/ fun_prop
  have mg : Measurable g := by rw [hg]; /-> ⊢ Measurable fun x => θ x * pd v u x ^ 2 -/ fun_prop
  have I : Integrable (fun p : ℝ×Space => g (p.2+p.1•v)) ((volume.restrict (Set.Ioc 0 h)).prod volume) := by
    refine (integrable_prod_iff (mg.comp (by fun_prop)).aestronglyMeasurable).2 ⟨.of_forall fun s => ig.comp_add_right (s•v),?_⟩
    --> ⊢ Integrable (fun x => ∫ (y : Space), ‖(g ∘ fun p => p.2 + p.1 • v) (x, y)‖) (volume.restrict (Set.Ioc 0 h))
    simp only [Function.comp,integral_add_right_eq_self (fun x => ‖g x‖)]
    --> ⊢ Integrable (fun x => ∫ (x : Space), ‖g x‖ ∂volume) (volume.restrict (Set.Ioc 0 h))
    exact integrable_const _
  refine (integral_mono_of_nonneg (.of_forall fun x => mul_nonneg (a0 x) (sq_nonneg _)) (I.integral_prod_right.const_mul h) ?_).trans (le_of_eq ?_)
  --> ⊢ (fun x => a x * (u (x + h • v) - u x) ^ 2) ≤ᵐ[volume] fun x => h * ∫ (x_1 : ℝ) in Set.Ioc 0 h, g ((x_1, x).2 + (x_1, x).1 • v)
  · filter_upwards [I.prod_left_ae] with x ix
    --> x : Space;  ix : Integrable (fun x_1 => g (x + x_1 • v)) (volume.restrict (Set.Ioc 0 h))
    --> ⊢ a x * (u (x + h • v) - u x) ^ 2 ≤ h * ∫ (x_1 : ℝ) in Set.Ioc 0 h, g (x + x_1 • v)
    have d (s : ℝ) : HasDerivAt (fun s : ℝ => u (x+s•v)) (pd v u (x+s•v)) s := by
      have := (hu.smooth.differentiable (by simp) (x+s•v)).hasFDerivAt.comp_hasDerivAt s (((hasDerivAt_id' s).smul_const v).const_add x)
      --> this : HasDerivAt (u ∘ fun x_1 => x + x_1 • v) ((fderiv ℝ u (x + s • v)) (1 • v)) s
      rw [one_smul] at this; /-> this : HasDerivAt (u ∘ fun x_1 => x + x_1 • v) ((fderiv ℝ u (x + s • v)) v) s -/ exact this
    have o := mul_le_mul_of_nonneg_left (osc d (by fun_prop) h0) (a0 x)
    --> o : a x * (u (x + h • v) - u (x + 0 • v)) ^ 2 ≤ a x * ((h - 0) * ∫ (r : ℝ) in 0..h, pd v u (x + r • v) ^ 2)
    simp only [zero_smul,add_zero,sub_zero] at o
    --> o : a x * (u (x + h • v) - u x) ^ 2 ≤ a x * (h * ∫ (r : ℝ) in 0..h, pd v u (x + r • v) ^ 2)
    refine o.trans ?_
    --> ⊢ a x * (h * ∫ (r : ℝ) in 0..h, pd v u (x + r • v) ^ 2) ≤ h * ∫ (x_1 : ℝ) in Set.Ioc 0 h, g (x + x_1 • v)
    rw [mul_left_comm,intervalIntegral.integral_of_le h0,←integral_const_mul]
    --> ⊢ h * ∫ (a_1 : ℝ) in Set.Ioc 0 h, a x * pd v u (x + a_1 • v) ^ 2 ∂volume ≤ …
    exact mul_le_mul_of_nonneg_left (setIntegral_mono_on (Continuous.integrableOn_Ioc (by fun_prop)) ix measurableSet_Ioc fun s hs => mul_le_mul_of_nonneg_right (H x s ⟨hs.1.le,hs.2⟩) (sq_nonneg _)) h0
  --> ⊢ ∫ (a : Space), h * ∫ (x : ℝ) in Set.Ioc 0 h, g ((x, a).2 + (x, a).1 • v) = h ^ 2 * integral volume g
  · rw [integral_const_mul,←integral_integral_swap (f:=fun (s:ℝ) x => g (x+s•v)) I]
    --> ⊢ h * ∫ (x : ℝ) in Set.Ioc 0 h, ∫ (y : Space), g (y + x • v) = h ^ 2 * integral volume g
    simp [integral_add_right_eq_self g,h0]; /-> ⊢ h * (h * ∫ (x : Space), g x ∂volume) = h ^ 2 * integral volume g -/ ring
lemma barta {u θ : Space → ℝ} (hu : Test u) (hθ : Slow θ) (v : Space) {h : ℝ} (h0 : 0 ≤ h) {c : Space → ℕ×ℕ×ℕ} (hc : FR c) (T p : ℕ×ℕ×ℕ → ℝ)
    (T0 : ∀ x, 0 ≤ T (c x)) (p0 : ∀ x, 0<p (c x)) (H : ∀ x, ∀ s ∈ Set.Icc 0 h, min (T (c x)) (T (c (x+h•v))) ≤ θ (x+s•v)) :
    ∫ x, (min (T (c x)) (T (c (x+h•v)))*(1-p (c (x+h•v))/p (c x))+min (T (c x)) (T (c (x-h•v)))*(1-p (c (x-h•v))/p (c x)))*u x^2  ≤  h^2*∫ x, θ x*pd v u x^2 := by
  refine le_trans ?_ (fdiff hu hθ v h0 (fun x => le_min (T0 _) (T0 _)) H)
  --> ⊢ … ≤ ∫ (x : Space), min (T (c x)) (T (c (x + h • v))) * (u (x + h • v) - u x) ^ 2
  generalize h•v=w
  --> w : Space
  --> ⊢ ∫ (x : Space), (min (T (c x)) (T (c (x + w))) * (1 - p (c (x + w)) / p (c x)) + min (T (c x)) (T (c (x - w))) * (1 - p (c (x - w)) / p (c x))) * u x ^ 2 ≤ ∫ (x : Space), min (T (c x)) (T (c (x + w))) * (u (x + w) - u x) ^ 2
  let F (x y) := min (T (c x)) (T (c y))*(1-p (c y)/p (c x))
  have S {g : Space → Space} (m : Measurable g) : Integrable fun x => F x (g x)*u x^2 :=
    (((hc.pair (hc.pre m)).slow fun q => min (T q.1) (T q.2)*(1-p q.2/p q.1)).weight.mul_rapid (hu.trial.rapid.pow 2)).integrable
  have A := S (measurable_add_const w)
  --> A : Integrable (fun x => F x (x + w) * u x ^ 2) volume
  have B := S (g:=fun x => x-w) (by fun_prop)
  --> B : Integrable (fun x => F x (x - w) * u x ^ 2) volume
  have tu : Test fun x => u (x+w) := ⟨hu.smooth.comp (by fun_prop),hu.compact.comp_homeomorph (Homeomorph.addRight w)⟩
  simp only [add_mul]
  --> ⊢ ∫ (x : Space), … * u x ^ 2 + … * u x ^ 2 ≤ …
  rw [integral_add A B,←integral_add_right_eq_self (fun x => F x (x-w)*u x^2) w,←integral_add A (B.comp_add_right w)]
  --> ⊢ ∫ (a : Space), F a (a + w) * u a ^ 2 + F (a + w) (a + w - w) * u (a + w) ^ 2 ≤ …
  refine integral_mono (A.add (B.comp_add_right w)) (((hc.pair (hc.pre (measurable_add_const w))).slow fun q => min (T q.1) (T q.2)).weight.mul_rapid ((tu.trial.rapid.sub hu.trial.rapid).pow 2)).integrable fun x => ?_
  --> x : Space  ⊢ F x (x + w) * u x ^ 2 + F (x + w) (x + w - w) * u (x + w) ^ 2 ≤ …
  simp only [F,add_sub_cancel_right]
  --> ⊢ min (T (c x)) (T (c (x + w))) * (1 - p (c (x + w)) / p (c x)) * u x ^ 2 + min (T (c (x + w))) (T (c x)) * (1 - p (c x) / p (c (x + w))) * u (x + w) ^ 2 ≤ …
  rw [min_comm (T (c (x+w))),mul_assoc,mul_assoc,←mul_add]
  --> ⊢ min (T (c x)) (T (c (x + w))) * ((1 - p (c (x + w)) / p (c x)) * u x ^ 2 + (1 - p (c x) / p (c (x + w))) * u (x + w) ^ 2) ≤ …
  refine mul_le_mul_of_nonneg_left ?_ (le_min (T0 _) (T0 _))
  --> ⊢ … + … ≤ (u (x + w) - u x) ^ 2
  have := p0 x; have := p0 (x+w)
  --> this✝ : 0 < p (c x);  this : 0 < p (c (x + w))
  field_simp
  --> ⊢ p (c (x + w)) * (p (c x) - p (c (x + w))) * u x ^ 2 + p (c x) * (p (c (x + w)) - p (c x)) * u (x + w) ^ 2 ≤ p (c (x + w)) * p (c x) * (u (x + w) - u x) ^ 2
  nlinarith [sq_nonneg (p (c x)*u (x+w)-p (c (x+w))*u x)]
lemma soft_anti {μ a b : ℝ} (h : 0 ≤ μ) (ha : 0 ≤ a) (hb : a ≤ b) : softCoulomb μ b ≤ softCoulomb μ a := by
  unfold softCoulomb
  refine mul_le_mul_of_nonneg_left (imono h fun r _ => ?_) (by positivity)
  simp only [neg_mul]; gcongr
lemma short_anti {μ a b : ℝ} (ha : 0<a) (hb : a ≤ b) (h : 0 ≤ μ) : (1-Numerics.erf (μ*b))/b  ≤  1/a-softCoulomb μ a := by
  have k := softCoulomb_le μ ha
  --> k : softCoulomb μ a ≤ 1 / a
  rw [softCoulomb_eq_erf _ ha.ne'] at *
  --> k : Numerics.erf (μ * a) / a ≤ 1 / a
  --> ⊢ (1 - Numerics.erf (μ * b)) / b ≤ 1 / a - Numerics.erf (μ * a) / a
  rw [←sub_div]
  --> ⊢ (1 - Numerics.erf (μ * b)) / b ≤ (1 - Numerics.erf (μ * a)) / a
  refine div_le_div₀ (sub_nonneg.2 ((div_le_div_iff_of_pos_right ha).1 k)) (sub_le_sub_left ?_ _) ha hb
  --> ⊢ Numerics.erf (μ * a) ≤ Numerics.erf (μ * b)
  exact mul_le_mul_of_nonneg_left (intervalIntegral.integral_mono_interval le_rfl (by positivity) (by gcongr) (.of_forall fun _ => (Real.exp_pos _).le) (by ii)) (by positivity)
end
end W
end

-- Module Ang
section
namespace W
open QM Finset
noncomputable section
def leg (l : ℕ) (t : ℝ) : ℝ := if l=0 then 1 else if l=1 then 3*t else if l=2 then 15/2*t^2-5/2 else 35/2*t^3-21/2*t
set_option maxHeartbeats 2000000 in
lemma addi {l : ℕ} (hl : l<4) {x y : Space} (hx : ‖x‖=1) (hy : ‖y‖=1) : ∑ m ∈ Icc (-l:ℤ) l, solidHarmonic l m x*solidHarmonic l m y = leg l (inner ℝ x y)/(4*Real.pi) := by
  have n {x : Space} (h : ‖x‖=1) : x 0^2+x 1^2+x 2^2=1 := by
    simpa [h,Fin.sum_univ_three] using (EuclideanSpace.norm_sq_eq x).symm
  have a := n hx; have b := n hy
  --> a : x.ofLp 0 ^ 2 + x.ofLp 1 ^ 2 + x.ofLp 2 ^ 2 = 1
  --> b : y.ofLp 0 ^ 2 + y.ofLp 1 ^ 2 + y.ofLp 2 ^ 2 = 1
  have e (c u v : ℝ) (h : 0 ≤ c) : √c*u*(√c*v)=c*(u*v) := by linear_combination u*v*Real.mul_self_sqrt h
  have i : inner ℝ x y=x 0*y 0+x 1*y 1+x 2*y 2 := by simp [PiLp.inner_apply,Fin.sum_univ_three,mul_comm]
  unfold solidHarmonic
  rw [sum_congr rfl fun m _ => e _ _ _ (by split_ifs <;> positivity),i,hx,hy]
  have i1 : Icc (-1:ℤ) 1={-1,0,1} := by decide
  have i2 : Icc (-2:ℤ) 2={-2,-1,0,1,2} := by decide
  have i3 : Icc (-3:ℤ) 3={-3,-2,-1,0,1,2,3} := by decide
  interval_cases l <;> norm_num [i1,i2,i3,leg,legendreFactor,Nat.factorial,prod_range_succ,pow_succ] <;> field_simp <;> (clear * - a b; generalize x 0=x0,x 1=x1,x 2=x2,y 0=y0,y 1=y1,y 2=y2 at *; have A : x0^2=1-x1^2-x2^2 := (by linarith); have B : y0^2=1-y1^2-y2^2 := (by linarith); have A3 : x0^3=x0*x0^2 := (by ring); have B3 : y0^3=y0*y0^2 := (by ring); ring_nf <;> simp only [A3,B3,A,B] <;> ring)
def ind (a b : ℝ) (f : ℝ → ℝ) := (Set.Icc a b).indicator f
def cs (r s u : ℝ) := (r^2+s^2-u^2)/(2*r*s)
def tri (c : Space) (f g k : ℝ → ℝ) (x : Config 2) := f ‖x 0-c‖*(g ‖x 1-c‖*k (cs ‖x 0-c‖ ‖x 1-c‖ ‖x 0-x 1‖))/(4*Real.pi*‖x 0-c‖*‖x 1-c‖)^2
lemma tri_int (c : Space) {f g k : ℝ → ℝ} (mf : Measurable f) (mg : Measurable g) (mk : Measurable k) (hf : Integrable f) (hg : Integrable g) (hk : Integrable k) :
    Integrable (tri c f g k) ∧ ∫ x, tri c f g k x = (∫ r in Set.Ioi 0, f r)*((∫ r in Set.Ioi 0, g r)*∫ t in Set.Ioo (-1) 1, k t)/2 := by
  have P {r s t : ℝ} (hr : 0<r) (hs : 0<s) (h : t<1) : 0<r^2+s^2-2*r*s*t := by nlinarith [mul_pos hr hs,sq_nonneg (r-s)]
  have Q {r s t : ℝ} (hr : 0<r) (hs : 0<s) (h : t<1) : cs r s √(r^2+s^2-2*r*s*t)=t := by
    rw [cs,Real.sq_sqrt (P hr hs h).le]; field_simp; /-> ⊢ r ^ 2 + s ^ 2 - (r ^ 2 + s ^ 2 - r * s * 2 * t) = r * s * 2 * t -/ ring
  have T := (Transforms.triangle c (fun p => f p.1*(g p.2.1*k (cs p.1 p.2.1 p.2.2))/(4*Real.pi*p.1*p.2.1)^2) (by unfold cs; fun_prop)).subst₃
    (t:=Set.Ioi 0 ×ˢ Set.Ioi 0 ×ˢ Set.Ioo (-1) 1) (k:=fun p => f p.1*(g p.2.1*k p.2.2)/2) (fun p => (p.1,p.2.1,√(p.1^2+p.2.1^2-2*p.1*p.2.1*p.2.2))) (by measurability) ⟨?_,?_,?_⟩ ?_ ?_
  --> T : Transforms (fun x => f (‖x 0 - c‖, ‖x 1 - c‖, ‖x 0 - x 1‖).1 * (g (‖x 0 - c‖, ‖x 1 - c‖, ‖x 0 - x 1‖).2.1 * k (cs (‖x 0 - c‖, ‖x 1 - c‖, ‖x 0 - x 1‖).1 (‖x 0 - c‖, ‖x 1 - c‖, ‖x 0 - x 1‖).2.1 (‖x 0 - c‖, ‖x 1 - c‖, ‖x 0 - x 1‖).2.2)) / (4 * Real.pi * (‖x 0 - c‖, ‖x 1 - c‖, ‖x 0 - x 1‖).1 * (‖x 0 - c‖, ‖x 1 - c‖, ‖x 0 - x 1‖).2.1) ^ 2) (Set.Ioi 0 ×ˢ Set.Ioi 0 ×ˢ Set.Ioo (-1) 1) fun p => f p.1 * (g p.2.1 * k p.2.2) / 2
  · refine ⟨T.integrable.2 ((hf.mul_prod (hg.mul_prod hk)).div_const 2).integrableOn,T.integral.trans ?_⟩
    --> ⊢ ∫ (p : ℝ × ℝ × ℝ) in Set.Ioi 0 ×ˢ Set.Ioi 0 ×ˢ Set.Ioo (-1) 1, f p.1 * (g p.2.1 * k p.2.2) / 2 = …
    rw [integral_div,←setIntegral_prod_mul g k,←setIntegral_prod_mul f]; /-> ⊢ (∫ (a : ℝ × ℝ × ℝ) in …, f a.1 * (g a.2.1 * k a.2.2)) / 2 = (∫ (z : ℝ × ℝ × ℝ) in Set.Ioi 0 ×ˢ Set.Ioi 0 ×ˢ Set.Ioo (-1) 1, f z.1 * (g z.2.1 * k z.2.2) ∂volume.prod (volume.prod volume)) / 2 -/ rfl
  --> ⊢ Set.MapsTo (fun p => (p.1, p.2.1, √(p.1 ^ 2 + p.2.1 ^ 2 - 2 * p.1 * p.2.1 * p.2.2))) (Set.Ioi 0 ×ˢ Set.Ioi 0 ×ˢ Set.Ioo (-1) 1) {(r, s, u) | u < r + s ∧ r < s + u ∧ s < r + u}
  · rintro ⟨r,s,t⟩ ⟨hr,hs,h1,h2⟩
    --> r s t : ℝ;  hr : (r, s, t).1 ∈ Set.Ioi 0;  hs : (r, s, t).2.1 ∈ Set.Ioi 0;  h1 : -1 < (r, s, t).2.2
    --> h2 : (r, s, t).2.2 < 1  ⊢ … (r, s, t) ∈ …
    simp only [Set.mem_Ioi,Set.mem_setOf_eq] at *
    --> h1 : -1 < t;  h2 : t < 1;  hr : 0 < r;  hs : 0 < s
    --> ⊢ √(r ^ 2 + s ^ 2 - 2 * r * s * t) < r + s ∧ r < s + √(r ^ 2 + s ^ 2 - 2 * r * s * t) ∧ s < r + √(r ^ 2 + s ^ 2 - 2 * r * s * t)
    have p := mul_pos hr hs
    --> p : 0 < r * s
    have a : r-s<√(r^2+s^2-2*r*s*t) := Real.lt_sqrt_of_sq_lt (by nlinarith)
    have b : s-r<√(r^2+s^2-2*r*s*t) := Real.lt_sqrt_of_sq_lt (by nlinarith)
    exact ⟨(Real.sqrt_lt' (by positivity)).2 (by nlinarith),by linarith,by linarith⟩
  --> ⊢ Set.InjOn (fun p => (p.1, p.2.1, √(p.1 ^ 2 + p.2.1 ^ 2 - 2 * p.1 * p.2.1 * p.2.2))) (Set.Ioi 0 ×ˢ Set.Ioi 0 ×ˢ Set.Ioo (-1) 1)
  · rintro ⟨r,s,t⟩ ⟨hr,hs,h1,h2⟩ ⟨r',s',t'⟩ ⟨_,_,_,h3⟩ e
    --> r s t : ℝ;  hr : (r, s, t).1 ∈ Set.Ioi 0;  hs : (r, s, t).2.1 ∈ Set.Ioi 0;  h1 : -1 < (r, s, t).2.2
    --> h2 : (r, s, t).2.2 < 1;  r' s' t' : ℝ;  left✝² : (r', s', t').1 ∈ Set.Ioi 0
    --> left✝¹ : (r', s', t').2.1 ∈ Set.Ioi 0;  left✝ : -1 < (r', s', t').2.2;  h3 : (r', s', t').2.2 < 1
    --> e : (fun p => (p.1, p.2.1, √(p.1 ^ 2 + p.2.1 ^ 2 - 2 * p.1 * p.2.1 * p.2.2))) (r, s, t) = (fun p => (p.1, p.2.1, √(p.1 ^ 2 + p.2.1 ^ 2 - 2 * p.1 * p.2.1 * p.2.2))) (r', s', t')
    --> ⊢ (r, s, t) = (r', s', t')
    simp only [Prod.mk.injEq,Set.mem_Ioi] at *
    --> h1 : -1 < t;  h2 : t < 1;  left✝² : -1 < t';  h3 : t' < 1;  hr : 0 < r;  hs : 0 < s;  left✝¹ : 0 < r'
    --> left✝ : 0 < s'
    --> e : r = r' ∧ s = s' ∧ √(r ^ 2 + s ^ 2 - 2 * r * s * t) = √(r' ^ 2 + s' ^ 2 - 2 * r' * s' * t')
    --> ⊢ r = r' ∧ s = s' ∧ t = t'
    obtain ⟨rfl,rfl,e⟩ := e
    --> e : √(r ^ 2 + s ^ 2 - 2 * r * s * t) = √(r ^ 2 + s ^ 2 - 2 * r * s * t')  ⊢ r = r ∧ s = s ∧ t = t'
    exact ⟨rfl,rfl,by rw [←Q hr hs h2,e,Q hr hs h3]⟩
  --> ⊢ Set.SurjOn (fun p => (p.1, p.2.1, √(p.1 ^ 2 + p.2.1 ^ 2 - 2 * p.1 * p.2.1 * p.2.2))) (Set.Ioi 0 ×ˢ Set.Ioi 0 ×ˢ Set.Ioo (-1) 1) {(r, s, u) | u < r + s ∧ r < s + u ∧ s < r + u}
  · rintro ⟨r,s,u⟩ ⟨a,b,d⟩
    --> r s u : ℝ;  a : u < r + s;  b : r < s + u;  d : s < r + u
    --> ⊢ (r, s, u) ∈ … '' Set.Ioi 0 ×ˢ Set.Ioi 0 ×ˢ Set.Ioo (-1) 1
    have hr : 0<r := by linarith
    have hs : 0<s := by linarith
    have hu : 0<u := by linarith
    refine ⟨(r,s,cs r s u),⟨hr,hs,(lt_div_iff₀ (by positivity)).2 (by nlinarith),(div_lt_iff₀ (by positivity)).2 (by nlinarith)⟩,?_⟩
    --> ⊢ (fun p => (p.1, p.2.1, √(p.1 ^ 2 + p.2.1 ^ 2 - 2 * p.1 * p.2.1 * p.2.2))) (r, s, cs r s u) = (r, s, u)
    have : r^2+s^2-2*r*s*cs r s u=u^2 := by unfold cs; field_simp; /-> ⊢ r ^ 2 + s ^ 2 - (r ^ 2 + s ^ 2 - u ^ 2) = u ^ 2 -/ ring
    simp [this,hu.le]
  --> ⊢ ∀ p ∈ Set.Ioi 0 ×ˢ Set.Ioi 0 ×ˢ Set.Ioo (-1) 1, DifferentiableAt ℝ (fun p => (p.1, p.2.1, √(p.1 ^ 2 + p.2.1 ^ 2 - 2 * p.1 * p.2.1 * p.2.2))) p
  · rintro p ⟨hr,hs,_,h⟩
    --> p : ℝ × ℝ × ℝ;  hr : p.1 ∈ Set.Ioi 0;  hs : p.2.1 ∈ Set.Ioi 0;  left✝ : -1 < p.2.2;  h : p.2.2 < 1
    have := (P hr hs h).ne'
    --> this : p.1 ^ 2 + p.2.1 ^ 2 - 2 * p.1 * p.2.1 * p.2.2 ≠ 0
    fun_prop (disch := assumption)
  · rintro r s t ⟨hr,hs,_,h⟩
    --> r s t : ℝ;  hr : (r, s, t).1 ∈ Set.Ioi 0;  hs : (r, s, t).2.1 ∈ Set.Ioi 0;  left✝ : -1 < (r, s, t).2.2
    --> h : (r, s, t).2.2 < 1  ⊢ (long)
    simp only [Set.mem_Ioi] at hr hs h
    --> h : t < 1;  hr : 0 < r;  hs : 0 < s  ⊢ (long)
    have d := ((((hasDerivAt_id' t).const_mul (2*r*s)).const_sub (r^2+s^2)).sqrt (P hr hs h).ne').deriv
    --> d : deriv (fun y => √(r ^ 2 + s ^ 2 - 2 * r * s * y)) t = -(2 * r * s * 1) / (2 * √(r ^ 2 + s ^ 2 - 2 * r * s * t))
    --> ⊢ (long)
    have p := Real.sqrt_pos.2 (P hr hs h)
    --> p : 0 < √(r ^ 2 + s ^ 2 - 2 * r * s * t)  ⊢ (long)
    simp only [jacobian₃,jacobian₂,d,Q hr hs h,deriv_const,deriv_id'',zero_mul,one_mul,sub_zero,add_zero,neg_div,abs_neg]
    --> ⊢ f r * (g s * k t) / 2 = |2 * r * s * 1 / (2 * √(r ^ 2 + s ^ 2 - 2 * r * s * t))| * (8 * Real.pi ^ 2 * r * s * √(r ^ 2 + s ^ 2 - 2 * r * s * t) * (f r * (g s * k t) / (4 * Real.pi * r * s) ^ 2))
    generalize √(r^2+s^2-2*r*s*t)=u at p
    --> u : ℝ;  p : 0 < u
    --> ⊢ f r * (g s * k t) / 2 = |2 * r * s * 1 / (2 * u)| * (8 * Real.pi ^ 2 * r * s * u * …)
    rw [abs_of_pos (by positivity)]; field_simp; /-> ⊢ f r * g s * k t * 4 ^ 2 = f r * g s * k t * 2 * 8 -/ ring
lemma ind_int {a b : ℝ} (h : a ≤ b) {S : Set ℝ} (hS : Set.Ioo a b ⊆ S) (f) : ∫ r in S, ind a b f r = ∫ r in a..b, f r := by
  rw [ind,integral_congr_ae (ae_restrict_of_ae (indicator_ae_eq_of_ae_eq_set Ioo_ae_eq_Icc.symm)),setIntegral_indicator measurableSet_Ioo,Set.inter_eq_right.2 hS,intervalIntegral.integral_of_le h,integral_Ioc_eq_integral_Ioo]
lemma tri_box (c : Space) {a b a' b' p q : ℝ} {k} (hk : Continuous k) (h1 : 0 ≤ a) (h2 : a ≤ b) (h3 : 0 ≤ a') (h4 : a' ≤ b') (h5 : -1 ≤ p) (h6 : p ≤ q) (h7 : q ≤ 1) :
    Integrable (tri c (ind a b 1) (ind a' b' 1) (ind p q k)) ∧ ∫ x, tri c (ind a b 1) (ind a' b' 1) (ind p q k) x=(b-a)*((b'-a')*∫ t in p..q, k t)/2 := by
  have m {f} (h : Continuous f) (a b) : Measurable (ind a b f) := h.measurable.indicator measurableSet_Icc
  have i {f} (h : Continuous f) (a b) : Integrable (ind a b f) := h.integrableOn_Icc.integrable_indicator measurableSet_Icc
  have := tri_int c (m continuous_one a b) (m continuous_one a' b') (m hk p q) (i continuous_one _ _) (i continuous_one _ _) (i hk _ _)
  --> this : Integrable (tri c (ind a b 1) (ind a' b' 1) (ind p q k)) volume ∧ ∫ (x : Config 2), tri c (ind a b 1) (ind a' b' 1) (ind p q k) x = (∫ (r : ℝ) in Set.Ioi 0, ind a b 1 r) * ((∫ (r : ℝ) in Set.Ioi 0, ind a' b' 1 r) * ∫ (t : ℝ) in Set.Ioo (-1) 1, ind p q k t) / 2
  rw [ind_int h2 (S:=Set.Ioi 0) (fun x h => h1.trans_lt h.1),ind_int h4 (S:=Set.Ioi 0) (fun x h => h3.trans_lt h.1),ind_int h6 (Set.Ioo_subset_Ioo h5 h7)] at this
  --> this : … ∧ … = (∫ (r : ℝ) in a..b, 1 r) * ((∫ (r : ℝ) in a'..b', 1 r) * ∫ (r : ℝ) in p..q, k r) / 2
  simpa using this
section
open Fock
def Nm (f : Space → ℝ) := Rapid f ∧ ∫ x, f x*f x=1
variable {f g : Space → ℝ}
lemma cc (h : Nm f) (s) (u v : Fock) : inner ℝ (create s f u) (create s f v)=inner ℝ u v-inner ℝ (destroy s f u) (destroy s f v) := by
  rw [inner_create,destroy_create _ _ _ h.1 h.1,if_pos rfl,h.2,one_smul,inner_sub_right,←real_inner_comm u (create _ _ _),inner_create,real_inner_comm (destroy s f u)]
lemma dle (h : Nm f) (s) (u : Fock) : inner ℝ (destroy s f u) (destroy s f u) ≤ inner ℝ u u := by
  linarith [cc h s u u,real_inner_self_nonneg (x:=create s f u)]
lemma young (u v : Fock) (c : ℝ) {e : ℝ} (h : 0<e) : 0 ≤ e*inner ℝ u u+2*c*inner ℝ u v+c^2/e*inner ℝ v v := by
  have := real_inner_self_nonneg (x:=e•u+c•v)
  --> this : 0 ≤ inner ℝ (e • u + c • v) (e • u + c • v)
  simp only [inner_add_left,inner_add_right,real_inner_smul_left,real_inner_smul_right,real_inner_comm u v] at this
  --> this : 0 ≤ e * (e * inner ℝ u u) + e * (c * inner ℝ u v) + (c * (e * inner ℝ u v) + c * (c * inner ℝ v v))
  field_simp; /-> ⊢ 0 * e ≤ e * (e * inner ℝ u u + 2 * c * inner ℝ u v) + c ^ 2 * inner ℝ v v -/ linarith
def bb (Ψ : Fock) (f g : Space → ℝ) := destroy 1 g (destroy 0 f Ψ)
def gam (Ψ : Fock) (f g : Space → ℝ) := inner ℝ (destroy 0 f Ψ) (destroy 0 g Ψ)+inner ℝ (destroy 1 f Ψ) (destroy 1 g Ψ)
lemma dbl (Ψ v : Fock) (h : Nm f) (c : ℝ) {e : ℝ} (he : 0<e) : -e*gam Ψ f f-c^2/(2*e)*inner ℝ v v ≤ 2*c*inner ℝ (bb Ψ f f) v := by
  have a := dle h 1 (destroy 0 f Ψ)
  --> a : inner ℝ ((destroy 1 f) ((destroy 0 f) Ψ)) ((destroy 1 f) ((destroy 0 f) Ψ)) ≤ inner ℝ ((destroy 0 f) Ψ) ((destroy 0 f) Ψ)
  have b := dle h 0 (destroy 1 f Ψ)
  --> b : inner ℝ ((destroy 0 f) ((destroy 1 f) Ψ)) ((destroy 0 f) ((destroy 1 f) Ψ)) ≤ inner ℝ ((destroy 1 f) Ψ) ((destroy 1 f) Ψ)
  rw [destroy_destroy,inner_neg_neg] at b
  --> b : inner ℝ ((destroy 1 f) ((destroy 0 f) Ψ)) ((destroy 1 f) ((destroy 0 f) Ψ)) ≤ …
  have := young (bb Ψ f f) v c (mul_pos two_pos he)
  --> this : 0 ≤ 2 * e * inner ℝ (bb Ψ f f) (bb Ψ f f) + 2 * c * inner ℝ (bb Ψ f f) v + c ^ 2 / (2 * e) * inner ℝ v v
  unfold gam bb at *; /-> this : 0 ≤ 2 * e * inner ℝ ((destroy 1 f) ((destroy 0 f) Ψ)) ((destroy 1 f) ((destroy 0 f) Ψ)) + 2 * c * inner ℝ ((destroy 1 f) ((destroy 0 f) Ψ)) v + c ^ 2 / (2 * e) * inner ℝ v v  ⊢ -e * (inner ℝ ((destroy 0 f) Ψ) ((destroy 0 f) Ψ) + inner ℝ ((destroy 1 f) Ψ) ((destroy 1 f) Ψ)) - c ^ 2 / (2 * e) * inner ℝ v v ≤ 2 * c * inner ℝ ((destroy 1 f) ((destroy 0 f) Ψ)) v -/ nlinarith
lemma hole (Ψ : Fock) (h : Nm g) {s t} (n : s≠t) : inner ℝ (create t g (destroy s g Ψ)) (create t g (destroy s g Ψ)) ≤ inner ℝ Ψ Ψ-inner ℝ (destroy t g Ψ) (destroy t g Ψ) := by
  have := dle h s (create t g Ψ)
  --> this : inner ℝ ((destroy s g) ((create t g) Ψ)) ((destroy s g) ((create t g) Ψ)) ≤ inner ℝ ((create t g) Ψ) ((create t g) Ψ)
  rwa [destroy_create _ _ _ h.1 h.1,if_neg n,zero_smul,zero_sub,inner_neg_neg,cc h t Ψ] at this
lemma hub (Ψ : Fock) (n : inner ℝ Ψ Ψ=1) (h : Nm g) : gam Ψ g g-1 ≤ inner ℝ (bb Ψ g g) (bb Ψ g g) := by
  have := hole Ψ h zero_ne_one
  --> this : inner ℝ ((create 1 g) ((destroy 0 g) Ψ)) ((create 1 g) ((destroy 0 g) Ψ)) ≤ inner ℝ Ψ Ψ - inner ℝ ((destroy 1 g) Ψ) ((destroy 1 g) Ψ)
  rw [cc h] at this; unfold gam bb; /-> this : inner ℝ ((destroy 0 g) Ψ) ((destroy 0 g) Ψ) - inner ℝ ((destroy 1 g) ((destroy 0 g) Ψ)) ((destroy 1 g) ((destroy 0 g) Ψ)) ≤ …  ⊢ inner ℝ ((destroy 0 g) Ψ) ((destroy 0 g) Ψ) + inner ℝ ((destroy 1 g) Ψ) ((destroy 1 g) Ψ) - 1 ≤ inner ℝ ((destroy 1 g) ((destroy 0 g) Ψ)) ((destroy 1 g) ((destroy 0 g) Ψ)) -/ linarith
lemma sgl (Ψ : Fock) (n : inner ℝ Ψ Ψ=1) (h : Nm g) (f) (c : ℝ) {e : ℝ} (he : 0<e) :
    2*c*gam Ψ f g-e*gam Ψ f f-c^2/e*(2-gam Ψ g g) ≤ 2*c*inner ℝ (bb Ψ f g+bb Ψ g f) (bb Ψ g g) := by
  have A (s t) := young (create t g (destroy s f Ψ)) (create t g (destroy s g Ψ)) (-c) he
  --> A : ∀ (s t : ℕ), 0 ≤ e * inner ℝ ((create t g) ((destroy s f) Ψ)) ((create t g) ((destroy s f) Ψ)) + 2 * -c * inner ℝ ((create t g) ((destroy s f) Ψ)) ((create t g) ((destroy s g) Ψ)) + (-c) ^ 2 / e * inner ℝ ((create t g) ((destroy s g) Ψ)) ((create t g) ((destroy s g) Ψ))
  have B {s t} (k : s≠t) := mul_le_mul_of_nonneg_left (hole Ψ h k) (show 0 ≤ c^2/e by positivity)
  --> B : ∀ {s t : ℕ}, s ≠ t → c ^ 2 / e * inner ℝ ((create t g) ((destroy s g) Ψ)) ((create t g) ((destroy s g) Ψ)) ≤ c ^ 2 / e * (inner ℝ Ψ Ψ - inner ℝ ((destroy t g) Ψ) ((destroy t g) Ψ))
  have C (s t) := mul_nonneg he.le (real_inner_self_nonneg (x:=destroy t g (destroy s f Ψ)))
  --> C : ∀ (s t : ℕ), 0 ≤ e * inner ℝ ((destroy t g) ((destroy s f) Ψ)) ((destroy t g) ((destroy s f) Ψ))
  simp only [cc h,n,neg_sq] at A B
  --> A : ∀ (s t : ℕ), 0 ≤ e * (inner ℝ ((destroy s f) Ψ) ((destroy s f) Ψ) - inner ℝ ((destroy t g) ((destroy s f) Ψ)) ((destroy t g) ((destroy s f) Ψ))) + 2 * -c * (inner ℝ ((destroy s f) Ψ) ((destroy s g) Ψ) - inner ℝ ((destroy t g) ((destroy s f) Ψ)) ((destroy t g) ((destroy s g) Ψ))) + c ^ 2 / e * (inner ℝ ((destroy s g) Ψ) ((destroy s g) Ψ) - inner ℝ ((destroy t g) ((destroy s g) Ψ)) ((destroy t g) ((destroy s g) Ψ)))
  --> B : ∀ {s t : ℕ}, s ≠ t → c ^ 2 / e * (inner ℝ ((destroy s g) Ψ) ((destroy s g) Ψ) - inner ℝ ((destroy t g) ((destroy s g) Ψ)) ((destroy t g) ((destroy s g) Ψ))) ≤ c ^ 2 / e * (1 - …)
  have D : inner ℝ (bb Ψ g f) (bb Ψ g g)=inner ℝ (destroy 0 g (destroy 1 f Ψ)) (destroy 0 g (destroy 1 g Ψ)) := by
    rw [destroy_destroy 0 1,destroy_destroy 0 1,inner_neg_neg]; /-> ⊢ inner ℝ (bb Ψ g f) (bb Ψ g g) = inner ℝ ((destroy 1 f) ((destroy 0 g) Ψ)) ((destroy 1 g) ((destroy 0 g) Ψ)) -/ rfl
  rw [inner_add_left,D]; unfold gam bb
  linarith [A 0 1,A 1 0,B zero_ne_one,B one_ne_zero,C 0 1,C 1 0]
end
end
end W
end

-- Module Rad
def Rad.Facts : Prop :=
  (∀ «t» : ℕ, «t» < (3 : ℕ) → (((Numerics.«rr» «t» (0 : ℕ)) = (0 : ℝ)) ∧ (((Numerics.«nP» «t») ≤ (600 : ℕ)) ∧ ((∀ «i» : ℕ, «i» < (1100 : ℕ) → ((0 : ℝ) < (Numerics.«hh» «t» «i»))) ∧ ((∀ «i» : ℕ, «i» < (600 : ℕ) → ((0 : ℝ) < (Numerics.«th» «t» «i»))) ∧ ((((Numerics.«rr» «t» (1 … (the rest restates the numerics in Lean)
section
namespace W
open QM Finset Numerics
noncomputable section
structure RF (t : ℕ) : Prop where
  z : rr t 0=0
  np : nP t ≤ 600
  h : ∀ i<1100, 0<hh t i
  th : ∀ i<600, 0<th t i
  c0 : rr t 1*(2*(zz t:ℝ)^2/Numerics.th t 0+|sv t 0|) ≤ zz t
  k : ∀ l<5, ∀ i<600, 0 ≤ rK t l i
  n : ∀ l<4, ∀ a<10, 0<fn t l a
  tail : psd 1201 (rH t 4)
  p : ∀ l<4, psd 1201 fun p q => rH t l p q+∑ k ∈ range 12, cM t l k*(ov t l (iA k) p*ov t l (iB k) q)
lemma getRF (h : Rad.Facts) {t} (ht : t<3) : RF t := by
  obtain ⟨a,b,c,d,e,f,g,i,j⟩ := h.1 t ht
  --> a : rr t 0 = 0;  b : nP t ≤ 600;  c : ∀ i < 1100, 0 < hh t i;  d : ∀ i < 600, 0 < th t i
  --> e : rr t 1 * (2 * ↑(zz t) ^ 2 / th t 0 + |sv t 0|) ≤ ↑(zz t);  f : ∀ l < 5, ∀ i < 600, 0 ≤ rK t l i
  --> g : ∀ l < 4, ∀ a < 10, 0 < fn t l a;  i : psd 1201 fun p q => rH t 4 p q
  --> j : ∀ l < 4, psd 1201 fun p q => rH t l p q + ∑ k ∈ range 12, cM t l k * (ov t l (iA k) p * ov t l (iB k) q)
  exact ⟨a,b,c,d,e,f,g,i,j⟩
def idx (t : ℕ) (r : ℝ) := Nat.findGreatest (fun i => rr t i ≤ r) 1100
lemma idx_le (t r) : idx t r ≤ 1100 := Nat.findGreatest_le _
lemma idx_fr (t) : FR (idx t) := ⟨Monotone.measurable fun a b h => Nat.findGreatest_mono_left (fun _ k => le_trans k h) _,(Set.finite_Iic 1100).subset (by rintro _ ⟨r,rfl⟩; /-> r : ℝ  ⊢ idx t r ∈ Set.Iic 1100 -/ exact idx_le t r)⟩
lemma idx_ge {t r i} (h : i ≤ 1100) (k : rr t i ≤ r) : i ≤ idx t r := Nat.le_findGreatest h k
lemma idx_hi {t r} (h : idx t r<1100) : r<rr t (idx t r+1) := by
  by_contra k; have := idx_ge (i:=idx t r+1) h (not_lt.1 k); /-> k : ¬r < rr t (idx t r + 1);  this : idx t r + 1 ≤ idx t r  ⊢ False -/ omega
lemma idx_sp (t) (c : Space) : FR fun x => idx t ‖x-c‖ := (idx_fr t).pre (by fun_prop)
def md (t : ℕ) (c : Space) (l : ℕ) (m : ℤ) (a : ℕ) (x : Space) := timesHarmonic (fun r => fm t l a (idx t r)/r) l m (x-c)
def vv (t r) := sv t (idx t r)-zi t (idx t r)/r
def dof (t : ℕ) (R : ℝ → ℝ) (p : ℕ) := if p%2=0 then rr t (p/2)*R (rr t (p/2)) else if p=1 then 0 else (∫ r in rr t (p/2)..rr t (p/2+1), r*R r)/hh t (p/2)
lemma sparse {ι : Type} (s : Finset ι) (n) (P Q : ι → ℕ) (v : ι → ℝ) (x) (h : ∀ i ∈ s, P i<n ∧ Q i<n) :
    quad n (fun p q => ∑ i ∈ s, if p=P i then if q=Q i then v i else 0 else 0) x=∑ i ∈ s, x (P i)*v i*x (Q i) := by
  rw [quad_sum]; /-> ⊢ ∑ a ∈ s, quad n (fun p q => if p = P a then if q = Q a then v a else 0 else 0) x = ∑ i ∈ s, x (P i) * v i * x (Q i) -/ exact sum_congr rfl fun i hi => by simp [quad,h i hi]
lemma qH (t l x) : quad 1201 (rH t l) x=∑ i ∈ range 600, ∑ k ∈ range 5, x (2*i+k/2)*rL t l i k*x (2*i+(k+1)/2) := by
  have : rH t l=fun p q => ∑ i ∈ range 600, ∑ k ∈ range 5, if p=2*i+k/2 then if q=2*i+(k+1)/2 then rL t l i k else 0 else 0 := by
    funext p q; unfold rH; split
    --> p q : ℕ;  h✝ : p = q ∨ p + 1 = q
    --> ⊢ (∑ i ∈ range 600, …) = ∑ i ∈ range 600, ∑ k ∈ range 5, if p = 2 * i + k / 2 then if q = 2 * i + (k + 1) / 2 then rL t l i k else 0 else 0
    · rfl
    --> p q : ℕ;  h✝ : ¬(p = q ∨ p + 1 = q)
    --> ⊢ 0 = ∑ i ∈ range 600, ∑ k ∈ range 5, if p = 2 * i + k / 2 then if q = 2 * i + (k + 1) / 2 then rL t l i k else 0 else 0
    · refine (sum_eq_zero fun i _ => sum_eq_zero fun k _ => ?_).symm
      --> i : ℕ;  x✝¹ : i ∈ range 600;  k : ℕ;  x✝ : k ∈ range 5
      --> ⊢ (if p = 2 * i + k / 2 then if q = 2 * i + (k + 1) / 2 then rL t l i k else 0 else 0) = 0
      split_ifs <;> first | rfl | omega
  rw [this,quad_sum]
  --> ⊢ ∑ a ∈ range 600, quad 1201 (fun p q => ∑ k ∈ range 5, if p = 2 * a + k / 2 then if q = 2 * a + (k + 1) / 2 then rL t l a k else 0 else 0) x = …
  exact sum_congr rfl fun i hi => sparse _ _ _ _ _ _ fun k hk => by rw [mem_range] at *; /-> i : ℕ;  hi : i < 600;  k : ℕ;  hk : k < 5  ⊢ 2 * i + k / 2 < 1201 ∧ 2 * i + (k + 1) / 2 < 1201 -/ omega
lemma qo (n) (a b x : ℕ → ℝ) : quad n (fun p q => a p*b q) x=(∑ p ∈ range n, a p*x p)*∑ p ∈ range n, b p*x p := by
  rw [sum_mul_sum]; exact sum_congr rfl fun _ _ => sum_congr rfl fun _ _ => by ring
variable {t : ℕ} (H : RF t)
include H
lemma RF.lo {r} (h : 0 ≤ r) : rr t (idx t r) ≤ r := Nat.findGreatest_spec (P:=fun i => rr t i ≤ r) (Nat.zero_le _) (H.z.le.trans h)
attribute [irreducible] idx
lemma RF.mono {i j} (h : i ≤ j) (k : j ≤ 1100) : rr t i ≤ rr t j := by
  induction j,h using Nat.le_induction with
  --> k : i ≤ 1100  ⊢ rr t i ≤ rr t i
  | base => rfl
  --> ih : j ≤ 1100 → rr t i ≤ rr t j;  k : j + 1 ≤ 1100  ⊢ rr t i ≤ rr t (j + 1)
  | succ j _ ih => exact (ih (by omega)).trans (sub_pos.1 (H.h j k)).le
lemma RF.nn {i} (k : i ≤ 1100) : 0 ≤ rr t i := H.z.ge.trans (H.mono (Nat.zero_le _) k)
lemma RF.pos {i} (h : i≠0) (k : i ≤ 1100) : 0<rr t i := H.z.ge.trans_lt ((sub_pos.1 (H.h 0 (by omega))).trans_le (H.mono (by omega) k))
lemma RF.eq {i r} (k : i<1100) (h : r ∈ Set.Ico (rr t i) (rr t (i+1))) : idx t r=i := by
  refine le_antisymm ?_ (idx_ge k.le h.1)
  --> ⊢ idx t r ≤ i
  by_contra n
  --> n : ¬idx t r ≤ i  ⊢ False
  linarith [H.mono (i:=i+1) (by omega) (idx_le t r),H.lo ((H.nn k.le).trans h.1),h.2]
lemma RF.int (F : ℕ → ℝ → ℝ) {f : ℝ → ℝ} (c : ∀ i, Continuous (F i)) (z : ∀ i r, 600 ≤ i → F i r=0) (e : ∀ r>0, f r=F (idx t r) r) :
    ∫ r in Set.Ioi 0, f r=∑ i ∈ range 600, ∫ r in rr t i..rr t (i+1), F i r := by
  rw [setIntegral_congr_fun measurableSet_Ioi (g:=fun r => ∑ i ∈ range 600, (Set.Ico (rr t i) (rr t (i+1))).indicator (F i) r),←integral_Ici_eq_integral_Ioi,integral_finsetSum]
  --> ⊢ ∑ i ∈ range 600, ∫ (a : ℝ) in Set.Ici 0, (Set.Ico (rr t i) (rr t (i + 1))).indicator (F i) a ∂volume = …
  · refine sum_congr rfl fun i hi => ?_
    --> i : ℕ;  hi : i ∈ range 600
    --> ⊢ ∫ (a : ℝ) in Set.Ici 0, (Set.Ico (rr t i) (rr t (i + 1))).indicator (F i) a ∂volume = ∫ (r : ℝ) in rr t i..rr t (i + 1), F i r
    rw [mem_range] at hi
    --> hi : i < 600
    rw [setIntegral_indicator measurableSet_Ico,Set.inter_eq_right.2 (show Set.Ico (rr t i) (rr t (i+1)) ⊆ Set.Ici 0 from fun r h => (H.nn (by omega)).trans h.1),integral_Ico_eq_integral_Ioc,intervalIntegral.integral_of_le (H.mono (by omega) (by omega))]
  --> ⊢ ∀ i ∈ range 600, Integrable ((Set.Ico (rr t i) (rr t (i + 1))).indicator (F i)) (volume.restrict (Set.Ici 0))
  · exact fun i _ => (((c i).integrableOn_Icc.mono_set Set.Ico_subset_Icc_self).integrable_indicator measurableSet_Ico).integrableOn
  --> ⊢ Set.EqOn f (fun r => ∑ i ∈ range 600, (Set.Ico (rr t i) (rr t (i + 1))).indicator (F i) r) (Set.Ioi 0)
  · intro r hr
    --> r : ℝ;  hr : r ∈ Set.Ioi 0
    --> ⊢ f r = (fun r => ∑ i ∈ range 600, (Set.Ico (rr t i) (rr t (i + 1))).indicator (F i) r) r
    beta_reduce
    --> ⊢ f r = ∑ i ∈ range 600, (Set.Ico (rr t i) (rr t (i + 1))).indicator (F i) r
    rw [e r hr,sum_eq_single (idx t r)]
    --> ⊢ F (idx t r) r = (Set.Ico (rr t (idx t r)) (rr t (idx t r + 1))).indicator (F (idx t r)) r
    · by_cases k : idx t r<600
      --> k : idx t r < 600
      · rw [Set.indicator_of_mem]; /-> ⊢ r ∈ Set.Ico (rr t (idx t r)) (rr t (idx t r + 1)) -/ exact ⟨H.lo (le_of_lt hr),idx_hi (by omega)⟩
      --> k : ¬idx t r < 600
      · simp [Set.indicator,z _ r (not_lt.1 k)]
    --> ⊢ ∀ b ∈ range 600, b ≠ idx t r → (Set.Ico (rr t b) (rr t (b + 1))).indicator (F b) r = 0
    · exact fun i hi n => Set.indicator_of_notMem (fun h => n (H.eq (by rw [mem_range] at hi; omega) h).symm) _
    --> ⊢ idx t r ∉ range 600 → (Set.Ico (rr t (idx t r)) (rr t (idx t r + 1))).indicator (F (idx t r)) r = 0
    · intro k; /-> k : idx t r ∉ range 600 -/ simp [Set.indicator,z (idx t r) r (by simpa using k)]
lemma RF.rad {l R} (hl : l<5) (h : Test R) : quad 1201 (rH t l) (dof t R) ≤ radialEnergy (fun r => Numerics.th t (idx t r)) (vv t) l R := by
  rw [qH,radialEnergy,H.int (fun i => den (Numerics.th t i) (l*(l+1)) (sv t i) (zi t i) R) (fun _ => cden h) (fun i r k => by simp [den,Numerics.th,sv,zi,not_lt.2 k]) (fun r k => by simp only [den,vv]; /-> r : ℝ;  k : r > 0  ⊢ Numerics.th t (idx t r) * ((r ^ 2 * deriv R r ^ 2 + ↑l * (↑l + 1) * R r ^ 2) / 2) + r ^ 2 * (sv t (idx t r) - zi t (idx t r) / r) * R r ^ 2 = Numerics.th t (idx t r) * ((r ^ 2 * deriv R r ^ 2 + ↑l * (↑l + 1) * R r ^ 2) / 2) + (sv t (idx t r) * r ^ 2 - zi t (idx t r) * r) * R r ^ 2 -/ field_simp)]
  --> ⊢ ∑ i ∈ range 600, ∑ k ∈ range 5, dof t R (2 * i + k / 2) * rL t l i k * dof t R (2 * i + (k + 1) / 2) ≤ ∑ i ∈ range 600, ∫ (r : ℝ) in rr t i..rr t (i + 1), den (Numerics.th t i) (↑l * (↑l + 1)) (sv t i) (zi t i) R r
  refine sum_le_sum fun i hi => ?_
  --> i : ℕ;  hi : i ∈ range 600
  --> ⊢ ∑ k ∈ range 5, dof t R (2 * i + k / 2) * rL t l i k * dof t R (2 * i + (k + 1) / 2) ≤ ∫ (r : ℝ) in rr t i..rr t (i + 1), den (Numerics.th t i) (↑l * (↑l + 1)) (sv t i) (zi t i) R r
  rw [mem_range] at hi
  --> hi : i < 600
  have d0 : dof t R (2*i)=rr t i*R (rr t i) := by simp [dof]
  have d2 : dof t R (2*i+2)=rr t (i+1)*R (rr t (i+1)) := by simp [dof]
  have p := H.h i (by omega)
  --> p : 0 < hh t i
  have d1 (z : i≠0) : ∫ r in rr t i..rr t (i+1), r*R r=hh t i*dof t R (2*i+1) := by
    rw [dof,if_neg (by omega),if_neg (by omega),show (2*i+1)/2=i by omega]; /-> ⊢ ∫ (r : ℝ) in rr t i..rr t (i + 1), r * R r = hh t i * ((∫ (r : ℝ) in rr t i..rr t (i + 1), r * R r) / hh t i) -/ field_simp
  simp only [sum_range_succ,sum_range_zero,Nat.reduceAdd,Nat.reduceDiv,add_zero,d0,d2,zi,if_pos hi]
  by_cases z : i=0
  --> z : i = 0  ⊢ (long)
  · subst z
    --> hi : 0 < 600;  d0 : dof t R (2 * 0) = rr t 0 * R (rr t 0)
    --> d2 : dof t R (2 * 0 + 2) = rr t (0 + 1) * R (rr t (0 + 1));  p : 0 < hh t 0
    --> d1 : 0 ≠ 0 → ∫ (r : ℝ) in rr t 0..rr t (0 + 1), r * R r = hh t 0 * dof t R (2 * 0 + 1)  ⊢ (long)
    have := cell0 (L:=l*(l+1)) h (H.nn (by omega)) (H.th 0 hi) (by positivity) H.c0
    --> this : -↑(zz t) * (rr t 1 * R (rr t 1)) ^ 2 ≤ ∫ (r : ℝ) in 0..rr t 1, den (Numerics.th t 0) (↑l * (↑l + 1)) (sv t 0) (↑(zz t)) R r
    --> ⊢ (long)
    simp [rL,rK,rD,rA,rB,H.z,dof]; /-> ⊢ -(rr t 1 * R (rr t 1) * ↑(zz t) * (rr t 1 * R (rr t 1))) ≤ ∫ (r : ℝ) in 0..rr t 1, den (Numerics.th t 0) (↑l * (↑l + 1)) (sv t 0) (↑(zz t)) R r -/ linarith
  --> z : ¬i = 0  ⊢ (long)
  · refine le_trans (le_of_eq ?_) (cell1 (V:=rV t l i) (σ:=sg t i) (K:=rK t l i) h (H.pos z (by omega)) (sub_pos.1 p) (H.th i hi) (by positivity) (by positivity) (d1 z) rfl rfl (if_neg z) (H.k l hl i hi))
    simp [rL,rD,rA,rB,z,hh]; ring
lemma RF.rap (c l m a) : Rapid (md t c l m a) := by
  have cy : Continuous (solidHarmonic l m) := (show Tempered (solidHarmonic l m) by fun_prop).continuous
  obtain ⟨C,hC⟩ := (isCompact_closedBall (0:Space) 1).exists_bound_of_continuousOn cy.continuousOn
  --> C : ℝ;  hC : ∀ x ∈ Metric.closedBall 0 1, ‖solidHarmonic l m x‖ ≤ C
  have Y : Slow fun x => solidHarmonic l m (‖x-c‖⁻¹•(x-c)) := .of_bounded (cy.measurable.comp (by fun_prop)) C fun x => hC _ (by simpa [norm_smul] using inv_mul_le_one)
  have p := H.pos one_ne_zero (by omega)
  --> p : 0 < rr t 1
  have B : Rapid fun x => if ‖x-c‖ ∈ Set.Icc (rr t 1) (rr t 600) then ‖x-c‖⁻¹ else 0 := by
    refine ⟨Measurable.ite (measurableSet_Icc.preimage (by fun_prop)) (by fun_prop) (by fun_prop),fun n => ⟨(1+(‖c‖+rr t 600))^n*(rr t 1)⁻¹,fun x => ?_⟩⟩
    --> n : ℕ;  x : Space  ⊢ (1 + ‖x‖) ^ n * |…| ≤ (1 + (‖c‖ + rr t 600)) ^ n * (rr t 1)⁻¹
    have := H.nn (i:=600) (by omega)
    --> this : 0 ≤ rr t 600
    split_ifs with k
    --> k : ‖x - c‖ ∈ Set.Icc (rr t 1) (rr t 600)
    --> ⊢ (1 + ‖x‖) ^ n * |‖x - c‖⁻¹| ≤ (1 + (‖c‖ + rr t 600)) ^ n * (rr t 1)⁻¹
    · rw [abs_of_nonneg (by positivity)]; gcongr
      --> ⊢ ‖x‖ ≤ ‖c‖ + rr t 600
      · linarith [k.2,norm_sub_norm_le x c]
      --> ⊢ rr t 1 ≤ ‖x - c‖
      · exact k.1
    --> k : ‖x - c‖ ∉ Set.Icc (rr t 1) (rr t 600)
    --> ⊢ (1 + ‖x‖) ^ n * |0| ≤ (1 + (‖c‖ + rr t 600)) ^ n * (rr t 1)⁻¹
    · simp only [abs_zero,mul_zero]; /-> ⊢ 0 ≤ (1 + (‖c‖ + rr t 600)) ^ n * (rr t 1)⁻¹ -/ positivity
  have := (B.slow_mul ((idx_sp t c).slow (fm t l a))).mul_slow Y
  --> this : Rapid fun x => (fm t l a (idx t ‖x - c‖) * if ‖x - c‖ ∈ Set.Icc (rr t 1) (rr t 600) then ‖x - c‖⁻¹ else 0) * solidHarmonic l m (‖x - c‖⁻¹ • (x - c))
  convert this using 2 with x
  --> x : Space
  --> ⊢ md t c l m a x = (fm t l a (idx t ‖x - c‖) * if ‖x - c‖ ∈ Set.Icc (rr t 1) (rr t 600) then ‖x - c‖⁻¹ else 0) * solidHarmonic l m (‖x - c‖⁻¹ • (x - c))
  unfold md timesHarmonic; congr 1
  --> ⊢ (fun r => fm t l a (idx t r) / r) ‖x - c‖ = fm t l a (idx t ‖x - c‖) * …
  split_ifs with k
  --> k : ‖x - c‖ ∈ Set.Icc (rr t 1) (rr t 600)
  --> ⊢ (fun r => fm t l a (idx t r) / r) ‖x - c‖ = fm t l a (idx t ‖x - c‖) * ‖x - c‖⁻¹
  · rfl
  --> k : ‖x - c‖ ∉ Set.Icc (rr t 1) (rr t 600)
  --> ⊢ (fun r => fm t l a (idx t r) / r) ‖x - c‖ = fm t l a (idx t ‖x - c‖) * 0
  have : idx t ‖x-c‖=0 ∨ 600 ≤ idx t ‖x-c‖ := by
    by_contra n
    --> n : ¬(idx t ‖x - c‖ = 0 ∨ 600 ≤ idx t ‖x - c‖)  ⊢ False
    exact k ⟨(H.mono (by omega) (idx_le _ _)).trans (H.lo (norm_nonneg _)),(idx_hi (t:=t) (by omega)).le.trans (H.mono (by omega) (by omega))⟩
  rcases this with k|k <;> simp [fm,fc,k]
lemma RF.nm (c) {l : ℕ} {m a} (hl : l<4) (hm : m ∈ Icc (-l:ℤ) l) (ha : a<10) : Nm (md t c l m a) := by
  refine ⟨H.rap _ _ _ _,?_⟩
  --> ⊢ ∫ (x : Space), md t c l m a x * md t c l m a x = 1
  have I := ((H.rap 0 l m a).mul_slow (H.rap 0 l m a).slow).integrable
  --> I : Integrable (fun x => md t 0 l m a x * md t 0 l m a x) volume
  simp only [md,sub_zero] at I
  --> I : Integrable (fun x => timesHarmonic (fun r => fm t l a (idx t r) / r) l m x * timesHarmonic (fun r => fm t l a (idx t r) / r) l m x) volume
  rw [←integral_add_right_eq_self _ c]
  --> ⊢ ∫ (x : Space), md t c l m a (x + c) * md t c l m a (x + c) ∂volume = 1
  simp only [md,add_sub_cancel_right]
  --> ⊢ ∫ (x : Space), timesHarmonic (fun r => fm t l a (idx t r) / r) l m x * timesHarmonic (fun r => fm t l a (idx t r) / r) l m x ∂volume = 1
  rw [integral_timesHarmonic_mul_timesHarmonic hm hm I,if_pos ⟨rfl,rfl⟩,H.int (fun i _ => fm t l a i^2) (by fun_prop) (fun i r k => by simp [fm,fc,k]) (fun r k => by field_simp)]
  --> ⊢ ∑ i ∈ range 600, ∫ (r : ℝ) in rr t i..rr t (i + 1), fm t l a i ^ 2 = 1
  have p := H.n l hl a ha
  --> p : 0 < fn t l a
  simp only [intervalIntegral.integral_const,smul_eq_mul]
  --> ⊢ ∑ x ∈ range 600, (rr t (x + 1) - rr t x) * fm t l a x ^ 2 = 1
  simp only [fm,div_pow,Real.sq_sqrt p.le,←mul_div_assoc,←sum_div]
  --> ⊢ (∑ i ∈ range 600, (rr t (i + 1) - rr t i) * fc t l a i ^ 2) / fn t l a = 1
  exact div_self p.ne'
lemma RF.ovl {u} (h : Test u) (c l m a) : ∫ x, md t c l m a x*u x=∑ p ∈ range 1201, ov t l a p*dof t (partialWave c l m u) p := by
  have := (test_partialWave h c l m).smooth.continuous
  --> this : Continuous (partialWave c l m u)
  unfold md
  --> ⊢ ∫ (x : Space), timesHarmonic (fun r => fm t l a (idx t r) / r) l m (x - c) * u x = …
  rw [integral_timesHarmonic_mul c ((H.rap c l m a).mul_slow h.slow).integrable,H.int (fun i r => fm t l a i*(r*partialWave c l m u r)) (by fun_prop) (fun i r k => by simp [fm,fc,k]) (fun r k => by field_simp)]
  --> ⊢ ∑ i ∈ range 600, ∫ (r : ℝ) in rr t i..rr t (i + 1), fm t l a i * (r * partialWave c l m u r) = …
  simp only [ov,sum_mul]; rw [sum_comm]
  --> ⊢ … = ∑ y ∈ range 600, ∑ x ∈ range 1201, (if x = 2 * y + 1 then fm t l a y * hh t y else 0) * dof t (partialWave c l m u) x
  refine sum_congr rfl fun i hi => ?_
  --> i : ℕ;  hi : i ∈ range 600
  --> ⊢ … = ∑ x ∈ range 1201, (if x = 2 * i + 1 then fm t l a i * hh t i else 0) * dof t (partialWave c l m u) x
  rw [mem_range] at hi
  --> hi : i < 600
  have p := H.h i (by omega)
  --> p : 0 < hh t i
  simp only [ite_mul,zero_mul,sum_ite_eq',mem_range]
  --> ⊢ … = if 2 * i + 1 < 1201 then fm t l a i * hh t i * dof t (partialWave c l m u) (2 * i + 1) else 0
  by_cases z : i=0
  --> z : i = 0
  · simp [z,fm,fc]
  --> z : ¬i = 0
  rw [if_pos (by omega),dof,if_neg (by omega),if_neg (by omega),show (2*i+1)/2=i by omega,intervalIntegral.integral_const_mul]; /-> ⊢ fm t l a i * ∫ (x : ℝ) in rr t i..rr t (i + 1), x * partialWave c l m u x = fm t l a i * hh t i * ((∫ (r : ℝ) in rr t i..rr t (i + 1), r * partialWave c l m u r) / hh t i) -/ field_simp
lemma RF.one {u} (h : Test u) (c) : 0 ≤ (∫ x, Numerics.th t (idx t ‖x-c‖)*(gradSq u x/2)+vv t ‖x-c‖*u x^2)+
    ∑ l ∈ range 4, ∑ m ∈ Icc (-l:ℤ) l, ∑ k ∈ range 12, cM t l k*((∫ x, md t c l m (iA k) x*u x)*∫ x, md t c l m (iB k) x*u x) := by
  have M (g : ℕ → ℝ) := (measurable_of_countable g).comp (idx_fr t).m
  --> M : ∀ (g : ℕ → ℝ), Measurable (g ∘ idx t)
  have := sum_radialEnergy_le (w:=fun r => Numerics.th t (idx t r)) (v:=vv t) c 4 h ?_ ?_ ?_ (M (Numerics.th t)) ((M (sv t)).sub ((M (zi t)).div measurable_id)) (fun R h => le_trans (H.tail _) (H.rad (by omega) h))
  --> this : ∑ l ∈ range 4, ∑ m ∈ Icc (-↑l) ↑l, radialEnergy (fun r => Numerics.th t (idx t r)) (vv t) l (partialWave c l m u) ≤ ∫ (x : Space), Numerics.th t (idx t ‖x - c‖) * (gradSq u x / 2) + vv t ‖x - c‖ * u x ^ 2
  · refine le_trans ?_ (add_le_add this le_rfl)
    --> ⊢ 0 ≤ ∑ l ∈ range 4, ∑ m ∈ Icc (-↑l) ↑l, radialEnergy (fun r => Numerics.th t (idx t r)) (vv t) l (partialWave c l m u) + …
    rw [←sum_add_distrib]; refine sum_nonneg fun l hl => ?_
    --> l : ℕ;  hl : l ∈ range 4
    --> ⊢ 0 ≤ ∑ m ∈ Icc (-↑l) ↑l, radialEnergy (fun r => Numerics.th t (idx t r)) (vv t) l (partialWave c l m u) + ∑ m ∈ Icc (-↑l) ↑l, ∑ k ∈ range 12, cM t l k * ((∫ (x : Space), md t c l m (iA k) x * u x) * ∫ (x : Space), md t c l m (iB k) x * u x)
    rw [←sum_add_distrib]; refine sum_nonneg fun m _ => ?_
    --> m : ℤ;  x✝ : m ∈ Icc (-↑l) ↑l
    --> ⊢ 0 ≤ radialEnergy (fun r => Numerics.th t (idx t r)) (vv t) l (partialWave c l m u) + ∑ k ∈ range 12, cM t l k * ((∫ (x : Space), md t c l m (iA k) x * u x) * ∫ (x : Space), md t c l m (iB k) x * u x)
    rw [mem_range] at hl
    --> hl : l < 4
    refine le_trans ?_ (add_le_add (H.rad (by omega) (test_partialWave h c l m)) le_rfl)
    --> ⊢ 0 ≤ quad 1201 (rH t l) (dof t (partialWave c l m u)) + …
    have P : 0 ≤ quad _ _ _ := H.p l hl (dof t (partialWave c l m u))
    --> P : 0 ≤ quad 1201 (fun p q => rH t l p q + ∑ k ∈ range 12, cM t l k * (ov t l (iA k) p * ov t l (iB k) q)) (dof t (partialWave c l m u))
    rw [quad_add,quad_sum] at P
    --> P : 0 ≤ quad 1201 (rH t l) (dof t (partialWave c l m u)) + ∑ a ∈ range 12, quad 1201 (fun p q => cM t l a * (ov t l (iA a) p * ov t l (iB a) q)) (dof t (partialWave c l m u))
    simpa only [quad_mul,qo,H.ovl h] using P
  --> ⊢ ∀ r > 0, 0 ≤ Numerics.th t (idx t r)
  · intro r _; by_cases k : idx t r<600
    --> r : ℝ;  a✝ : r > 0;  k : idx t r < 600
    · exact (H.th _ k).le
    --> r : ℝ;  a✝ : r > 0;  k : ¬idx t r < 600
    · simp [Numerics.th,k]
  --> ⊢ LocallyIntegrable (fun r => Numerics.th t (idx t r)) volume
  · simpa using (idx_fr t).loc (Numerics.th t) continuous_one
  --> ⊢ LocallyIntegrable (fun r => r ^ 2 * vv t r) volume
  · convert ((idx_fr t).loc (sv t) (continuous_pow 2)).sub ((idx_fr t).loc (zi t) continuous_id) using 1
    --> ⊢ (fun r => r ^ 2 * vv t r) = (fun x => sv t (idx t x) * x ^ 2) - fun x => zi t (idx t x) * id x
    funext r; simp only [vv,Pi.sub_apply,id]
    --> r : ℝ  ⊢ r ^ 2 * (sv t (idx t r) - zi t (idx t r) / r) = sv t (idx t r) * r ^ 2 - zi t (idx t r) * r
    by_cases k : r=0
    --> k : r = 0
    · simp [k]
    --> k : ¬r = 0
    · field_simp
end
end W
end

-- Module Pa
def Pa.Facts : Prop :=
  (∀ «t» : ℕ, «t» < (3 : ℕ) → ((∀ «l» : ℕ, «l» < (4 : ℕ) → ((∀ «k» : ℕ, «k» < (12 : ℕ) → ((0 : ℝ) < (Numerics.«cE» «t» «l» «k»))) ∧ (((0 : ℝ) ≤ (Numerics.«cU» «t» «l»)) ∧ (((Numerics.«cC» «t» «l» (2 : ℕ)) = (Numerics.«cC» «t» «l» (1 : ℕ))) ∧ ((«l» = (0 : ℕ)) ∨ … (the rest restates the numerics in Lean)
section
namespace W
open QM Finset Numerics
noncomputable section
structure PF (t : ℕ) : Prop where
  c : ∀ l<4, (∀ k<12, 0<cE t l k) ∧ 0 ≤ cU t l ∧ cC t l 2=cC t l 1 ∧ (l=0 ∨ cU t l=0 ∧ cC t l 0=0 ∧ cC t l 1=0)
  j : 0<cJ t
  v : cJ t ≤ ∑ l ∈ range 4, (2*(l:ℝ)+1)*cV t l
  w : ∀ i<nP t, ∀ j<nP t, ∀ c<300, 0<ww t i j c
  s : ∑ i ∈ range (nP t), ∑ j ∈ range (nP t), ∑ c ∈ range 300, hh t i*(hh t j*((∑ a ∈ range 4, pc t i j a*∑ b ∈ range 4, pc t i j b*mom c (a+b))/ww t i j c))/2 ≤ cJ t
lemma getPF (h : Pa.Facts) {t} (ht : t<3) : PF t := by
  obtain ⟨a,b,c,d,e⟩ := h.1 t ht
  --> a : ∀ l < 4, (∀ k < 12, 0 < cE t l k) ∧ 0 ≤ cU t l ∧ cC t l 2 = cC t l 1 ∧ (l = 0 ∨ cU t l = 0 ∧ cC t l 0 = 0 ∧ cC t l 1 = 0)
  --> b : 0 < cJ t;  c : cJ t ≤ ∑ l ∈ range 4, (2 * ↑l + 1) * cV t l
  --> d : ∀ i < nP t, ∀ j < nP t, ∀ c < 300, 0 < ww t i j c
  --> e : ∑ i ∈ range (nP t), ∑ j ∈ range (nP t), ∑ c ∈ range 300, hh t i * (hh t j * ((∑ a ∈ range 4, pc t i j a * ∑ b ∈ range 4, pc t i j b * mom c (a + b)) / ww t i j c)) / 2 ≤ cJ t
  exact ⟨a,b,c,d,e⟩
lemma cover (f : ℕ → ℝ) (n : ℕ) {x} (a : f 0 ≤ x) (b : x ≤ f (n+1)) : ∃ i<n+1, f i ≤ x ∧ x ≤ f (i+1) := by
  induction n with
  | zero => exact ⟨0,by omega,a,b⟩
  | succ n ih =>
    rcases le_total x (f (n+1)) with h|h
    · obtain ⟨i,k,l⟩ := ih h; exact ⟨i,by omega,l⟩
    · exact ⟨n+1,by omega,h,b⟩
def pol (t i j) (x : ℝ) := ∑ a ∈ range 4, pc t i j a*x^a
def ff (t c) (y : Config 2) := ∑ l ∈ range 4, ∑ m ∈ Icc (-l:ℤ) l, ∑ k ∈ range 7, cC t l k*(md t c l m (iA k) (y 0)*md t c l m (iB k) (y 1))
def wp (t : ℕ) (c x y : Space) := if ‖x-c‖<rr t (nP t) ∧ ‖y-c‖<rr t (nP t) then max 0 (1/‖x-y‖-softCoulomb (muP t) ‖x-y‖) else 0
lemma wp0 (t c x y) : 0 ≤ wp t c x y := by unfold wp; /-> ⊢ 0 ≤ if ‖x - c‖ < rr t (nP t) ∧ ‖y - c‖ < rr t (nP t) then max 0 (1 / ‖x - y‖ - softCoulomb (muP t) ‖x - y‖) else 0 -/ split_ifs <;> simp
lemma mu0 (t) : 0 ≤ muP t := by unfold muP; /-> ⊢ 0 ≤ 1 / √(wid (kP t) + wid (kP t)) -/ positivity
lemma wpW (t c) {n} (i j : Fin n) : Weight fun x : Config n => wp t c (x i) (x j) := by
  have : Continuous (softCoulomb (muP t)) := by unfold softCoulomb; /-> ⊢ Continuous fun r => 2 / √Real.pi * ∫ (t : ℝ) in 0..muP t, Real.exp (-t ^ 2 * r ^ 2) -/ fun_prop
  refine Weight.mono (g:=fun x : Config n => 1/‖x i-x j‖) (by fun_prop) (Measurable.aestronglyMeasurable ?_) fun x => ?_
  --> ⊢ Measurable fun x => wp t c (x i) (x j)
  · exact Measurable.ite ((measurableSet_lt (f:=fun x : Config n => ‖x i-c‖) (by fun_prop) measurable_const).inter (measurableSet_lt (f:=fun x : Config n => ‖x j-c‖) (by fun_prop) measurable_const)) (by fun_prop) measurable_const
  --> x : Config n  ⊢ |wp t c (x i) (x j)| ≤ 1 / ‖x i - x j‖
  · rw [abs_of_nonneg (wp0 _ _ _ _),wp]; /-> ⊢ (if ‖x i - c‖ < rr t (nP t) ∧ ‖x j - c‖ < rr t (nP t) then max 0 (1 / ‖x i - x j‖ - softCoulomb (muP t) ‖x i - x j‖) else 0) ≤ 1 / ‖x i - x j‖ -/ split_ifs <;> simp [softCoulomb_nonneg (mu0 t)]
lemma ff_eq (t c) (y : Config 2) (a : 0<‖y 0-c‖) (b : 0<‖y 1-c‖) : |cs ‖y 0-c‖ ‖y 1-c‖ ‖y 0-y 1‖| ≤ 1 ∧
    ff t c y=pol t (idx t ‖y 0-c‖) (idx t ‖y 1-c‖) (cs ‖y 0-c‖ ‖y 1-c‖ ‖y 0-y 1‖)/(4*Real.pi*‖y 0-c‖*‖y 1-c‖) := by
  unfold ff md timesHarmonic
  --> ⊢ … ∧ ∑ l ∈ range 4, ∑ m ∈ Icc (-↑l) ↑l, ∑ k ∈ range 7, cC t l k * ((fun r => fm t l (iA k) (idx t r) / r) ‖y 0 - c‖ * solidHarmonic l m (‖y 0 - c‖⁻¹ • (y 0 - c)) * ((fun r => fm t l (iB k) (idx t r) / r) ‖y 1 - c‖ * solidHarmonic l m (‖y 1 - c‖⁻¹ • (y 1 - c)))) = …
  rw [←sub_sub_sub_cancel_right (y 0) (y 1) c]
  --> ⊢ |cs ‖y 0 - c‖ ‖y 1 - c‖ ‖y 0 - c - (y 1 - c)‖| ≤ 1 ∧ … = pol t (idx t ‖y 0 - c‖) (idx t ‖y 1 - c‖) (cs ‖y 0 - c‖ ‖y 1 - c‖ ‖y 0 - c - (y 1 - c)‖) / …
  generalize y 0-c=p at *; generalize y 1-c=q at *
  --> p : Space;  a : 0 < ‖p‖;  q : Space;  b : 0 < ‖q‖
  --> ⊢ |cs ‖p‖ ‖q‖ ‖p - q‖| ≤ 1 ∧ ∑ l ∈ range 4, ∑ m ∈ Icc (-↑l) ↑l, ∑ k ∈ range 7, cC t l k * (… ‖p‖ * solidHarmonic l m (‖p‖⁻¹ • p) * (… ‖q‖ * solidHarmonic l m (‖q‖⁻¹ • q))) = pol t (idx t ‖p‖) (idx t ‖q‖) (cs ‖p‖ ‖q‖ ‖p - q‖) / (4 * Real.pi * ‖p‖ * ‖q‖)
  have np : ‖‖p‖⁻¹•p‖=1 := by simp [norm_smul,a.ne']
  have nq : ‖‖q‖⁻¹•q‖=1 := by simp [norm_smul,b.ne']
  have e : cs ‖p‖ ‖q‖ ‖p-q‖=inner ℝ (‖p‖⁻¹•p) (‖q‖⁻¹•q) := by
    rw [cs,norm_sub_sq_real,real_inner_smul_left,real_inner_smul_right]; field_simp; /-> ⊢ ‖p‖ ^ 2 + ‖q‖ ^ 2 - (‖p‖ ^ 2 - 2 * inner ℝ p q + ‖q‖ ^ 2) = 2 * inner ℝ p q -/ ring
  rw [e]; generalize ‖p‖⁻¹•p=u at *; generalize ‖q‖⁻¹•q=v at *
  --> u : Space;  np : ‖u‖ = 1;  v : Space;  nq : ‖v‖ = 1;  e : cs ‖p‖ ‖q‖ ‖p - q‖ = inner ℝ u v
  --> ⊢ |inner ℝ u v| ≤ 1 ∧ ∑ l ∈ range 4, ∑ m ∈ Icc (-↑l) ↑l, ∑ k ∈ range 7, cC t l k * (… * solidHarmonic l m u * (… * solidHarmonic l m v)) = pol t (idx t ‖p‖) (idx t ‖q‖) (inner ℝ u v) / (4 * Real.pi * ‖p‖ * ‖q‖)
  refine ⟨by simpa [np,nq] using abs_real_inner_le_norm u v,?_⟩
  --> ⊢ ∑ l ∈ range 4, ∑ m ∈ Icc (-↑l) ↑l, ∑ k ∈ range 7, cC t l k * ((fun r => fm t l (iA k) (idx t r) / r) ‖p‖ * solidHarmonic l m u * ((fun r => fm t l (iB k) (idx t r) / r) ‖q‖ * solidHarmonic l m v)) = pol t (idx t ‖p‖) (idx t ‖q‖) (inner ℝ u v) / (4 * Real.pi * ‖p‖ * ‖q‖)
  trans ∑ l ∈ range 4, leg l (inner ℝ u v)/(4*Real.pi)*kap t (idx t ‖p‖) (idx t ‖q‖) l/(‖p‖*‖q‖)
  --> ⊢ … = ∑ l ∈ range 4, leg l (inner ℝ u v) / (4 * Real.pi) * kap t (idx t ‖p‖) (idx t ‖q‖) l / (‖p‖ * ‖q‖)
  · refine sum_congr rfl fun l hl => ?_
    --> l : ℕ;  hl : l ∈ range 4
    --> ⊢ ∑ m ∈ Icc (-↑l) ↑l, ∑ k ∈ range 7, cC t l k * ((fun r => fm t l (iA k) (idx t r) / r) ‖p‖ * solidHarmonic l m u * ((fun r => fm t l (iB k) (idx t r) / r) ‖q‖ * solidHarmonic l m v)) = leg l (inner ℝ u v) / (4 * Real.pi) * kap t (idx t ‖p‖) (idx t ‖q‖) l / (‖p‖ * ‖q‖)
    rw [←addi (mem_range.1 hl) np nq,kap,sum_mul_sum]; simp only [sum_div]
    --> ⊢ ∑ x ∈ Icc (-↑l) ↑l, ∑ x_1 ∈ range 7, cC t l x_1 * (fm t l (iA x_1) (idx t ‖p‖) / ‖p‖ * solidHarmonic l x u * (fm t l (iB x_1) (idx t ‖q‖) / ‖q‖ * solidHarmonic l x v)) = ∑ x ∈ Icc (-↑l) ↑l, ∑ i ∈ range 7, solidHarmonic l x u * solidHarmonic l x v * (cC t l i * (fm t l (iA i) (idx t ‖p‖) * fm t l (iB i) (idx t ‖q‖))) / (‖p‖ * ‖q‖)
    exact sum_congr rfl fun _ _ => sum_congr rfl fun _ _ => by ring
  --> ⊢ ∑ l ∈ range 4, leg l (inner ℝ u v) / (4 * Real.pi) * kap t (idx t ‖p‖) (idx t ‖q‖) l / (‖p‖ * ‖q‖) = …
  · simp [sum_range_succ,pol,pc,leg]; ring
lemma ff_z (t c) (y : Config 2) (h : (idx t ‖y 0-c‖=0 ∨ nP t ≤ idx t ‖y 0-c‖) ∨ idx t ‖y 1-c‖=0 ∨ nP t ≤ idx t ‖y 1-c‖) : ff t c y=0 := by
  refine sum_eq_zero fun l _ => sum_eq_zero fun m _ => sum_eq_zero fun k hk => ?_
  --> l : ℕ;  x✝¹ : l ∈ range 4;  m : ℤ;  x✝ : m ∈ Icc (-↑l) ↑l;  k : ℕ;  hk : k ∈ range 7
  --> ⊢ cC t l k * (md t c l m (iA k) (y 0) * md t c l m (iB k) (y 1)) = 0
  have : iA k<6 ∧ iB k<6 := by rw [mem_range] at hk; /-> hk : k < 7 -/ interval_cases k <;> simp [iA,iB]
  rcases h with (h|h)|h|h <;> simp [md,timesHarmonic,fm,fc,h,this]
def gg (t c i j k) := tri c (ind (rr t i) (rr t (i+1)) 1) (ind (rr t j) (rr t (j+1)) 1) (ind (tt k) (tt (k+1)) fun x => pol t i j x^2/ww t i j k)
lemma tt1 (k) : tt k ≤ 1 := sub_le_self _ (by positivity)
lemma cardm (l : ℕ) (x : ℝ) : ∑ m ∈ Icc (-l:ℤ) l, x=(2*(l:ℝ)+1)*x := by
  rw [sum_const,Int.card_Icc,show ((l:ℤ)+1- -l).toNat=2*l+1 by omega]; /-> ⊢ (2 * l + 1) • x = (2 * ↑l + 1) * x -/ simp
variable {t : ℕ} (H : RF t) (P : PF t)
include H P
lemma gg_int (c) {i j k} (hi : i ∈ range (nP t)) (hj : j ∈ range (nP t)) (hk : k ∈ range 300) : (∀ y, 0 ≤ gg t c i j k y) ∧ Integrable (gg t c i j k) ∧
    ∫ y, gg t c i j k y=hh t i*(hh t j*((∑ a ∈ range 4, pc t i j a*∑ b ∈ range 4, pc t i j b*mom k (a+b))/ww t i j k))/2 := by
  rw [mem_range] at hi hj hk
  --> hi : i < nP t;  hj : j < nP t;  hk : k < 300
  have := H.np; have w := P.w i hi j hj k hk
  --> this : nP t ≤ 600;  w : 0 < ww t i j k
  have k1 : (k:ℝ)+1 ≤ 300 := by exact_mod_cast hk
  have k0 : (0:ℝ) ≤ k := by positivity
  have e : ∫ x in tt k..tt (k+1), pol t i j x^2=∑ a ∈ range 4, pc t i j a*∑ b ∈ range 4, pc t i j b*mom k (a+b) := by
    simp only [pol,sq,sum_mul_sum]
    --> ⊢ ∫ (x : ℝ) in tt k..tt (k + 1), ∑ i_1 ∈ range 4, ∑ j_1 ∈ range 4, pc t i j i_1 * x ^ i_1 * (pc t i j j_1 * x ^ j_1) = …
    rw [intervalIntegral.integral_finset_sum (by intros; ii)]; refine sum_congr rfl fun a _ => ?_
    --> a : ℕ;  x✝ : a ∈ range 4
    --> ⊢ ∫ (x : ℝ) in tt k..tt (k + 1), ∑ j_1 ∈ range 4, pc t i j a * x ^ a * (pc t i j j_1 * x ^ j_1) = …
    rw [intervalIntegral.integral_finset_sum (by intros; ii),mul_sum]; refine sum_congr rfl fun b _ => ?_
    --> b : ℕ;  x✝ : b ∈ range 4
    --> ⊢ ∫ (x : ℝ) in tt k..tt (k + 1), pc t i j a * x ^ a * (pc t i j b * x ^ b) = pc t i j a * (pc t i j b * mom k (a + b))
    rw [mom,←integral_pow]; simp only [←intervalIntegral.integral_const_mul]; congr 1; funext x; /-> x : ℝ  ⊢ pc t i j a * x ^ a * (pc t i j b * x ^ b) = pc t i j a * (pc t i j b * x ^ (a + b)) -/ ring
  constructor
  --> ⊢ ∀ (y : Config 2), 0 ≤ gg t c i j k y
  · intro y; simp only [gg,tri,ind,Set.indicator,Pi.one_apply]; /-> y : Config 2  ⊢ 0 ≤ (if ‖y 0 - c‖ ∈ Set.Icc (rr t i) (rr t (i + 1)) then 1 else 0) * ((if ‖y 1 - c‖ ∈ Set.Icc (rr t j) (rr t (j + 1)) then 1 else 0) * if cs ‖y 0 - c‖ ‖y 1 - c‖ ‖y 0 - y 1‖ ∈ Set.Icc (tt k) (tt (k + 1)) then pol t i j (cs ‖y 0 - c‖ ‖y 1 - c‖ ‖y 0 - y 1‖) ^ 2 / ww t i j k else 0) / (4 * Real.pi * ‖y 0 - c‖ * ‖y 1 - c‖) ^ 2 -/ split_ifs <;> positivity
  --> ⊢ Integrable (gg t c i j k) volume ∧ ∫ (y : Config 2), gg t c i j k y = hh t i * (hh t j * ((∑ a ∈ range 4, pc t i j a * ∑ b ∈ range 4, pc t i j b * mom k (a + b)) / ww t i j k)) / 2
  rw [←e,←intervalIntegral.integral_div]
  --> ⊢ Integrable (gg t c i j k) volume ∧ ∫ (y : Config 2), gg t c i j k y = hh t i * (hh t j * ∫ (x : ℝ) in tt k..tt (k + 1), pol t i j x ^ 2 / ww t i j k) / 2
  exact tri_box c (by unfold pol; fun_prop) (H.nn (by omega)) (H.mono (by omega) (by omega)) (H.nn (by omega)) (H.mono (by omega) (by omega)) (by unfold tt; nlinarith) (by unfold tt; push_cast; nlinarith) (tt1 _)
lemma ptw (c) (y : Config 2) (n : y 0≠y 1) (u s : ℝ) : 2*s*(ff t c y*u) ≤ wp t c (y 0) (y 1)*u^2+s^2*∑ i ∈ range (nP t), ∑ j ∈ range (nP t), ∑ k ∈ range 300, gg t c i j k y := by
  have G (i hi j hj k hk) := (@gg_int t H P c i j k hi hj hk).1 y
  --> G : ∀ i ∈ range (nP t), ∀ j ∈ range (nP t), ∀ k ∈ range 300, 0 ≤ gg t c i j k y
  have G1 (i hi j hj) := sum_nonneg (G i hi j hj)
  --> G1 : ∀ i ∈ range (nP t), ∀ j ∈ range (nP t), 0 ≤ ∑ i_1 ∈ range 300, gg t c i j i_1 y
  have G2 (i hi) := sum_nonneg (G1 i hi)
  --> G2 : ∀ i ∈ range (nP t), 0 ≤ ∑ i_1 ∈ range (nP t), ∑ i_2 ∈ range 300, gg t c i i_1 i_2 y
  by_cases z : ff t c y=0
  --> z : ff t c y = 0
  · rw [z,zero_mul,mul_zero]; /-> ⊢ 0 ≤ wp t c (y 0) (y 1) * u ^ 2 + s ^ 2 * ∑ i ∈ range (nP t), ∑ j ∈ range (nP t), ∑ k ∈ range 300, gg t c i j k y -/ exact add_nonneg (mul_nonneg (wp0 _ _ _ _) (sq_nonneg _)) (mul_nonneg (sq_nonneg _) (sum_nonneg G2))
  --> z : ¬ff t c y = 0
  have z := mt (ff_z t c y) z
  --> z : ¬((idx t ‖y 0 - c‖ = 0 ∨ nP t ≤ idx t ‖y 0 - c‖) ∨ idx t ‖y 1 - c‖ = 0 ∨ nP t ≤ idx t ‖y 1 - c‖)
  have np := H.np
  --> np : nP t ≤ 600
  have a1 := H.lo (norm_nonneg (y 0-c)); have b1 := H.lo (norm_nonneg (y 1-c))
  --> a1 : rr t (idx t ‖y 0 - c‖) ≤ ‖y 0 - c‖;  b1 : rr t (idx t ‖y 1 - c‖) ≤ ‖y 1 - c‖
  have a2 := @idx_hi t ‖y 0-c‖ (by omega); have b2 := @idx_hi t ‖y 1-c‖ (by omega)
  --> a2 : ‖y 0 - c‖ < rr t (idx t ‖y 0 - c‖ + 1);  b2 : ‖y 1 - c‖ < rr t (idx t ‖y 1 - c‖ + 1)
  have a0 := (H.pos (by omega) (idx_le _ _)).trans_le a1
  --> a0 : 0 < ‖y 0 - c‖
  have b0 := (H.pos (by omega) (idx_le _ _)).trans_le b1
  --> b0 : 0 < ‖y 1 - c‖
  obtain ⟨cb,e⟩ := ff_eq t c y a0 b0
  --> cb : |cs ‖y 0 - c‖ ‖y 1 - c‖ ‖y 0 - y 1‖| ≤ 1
  --> e : ff t c y = pol t (idx t ‖y 0 - c‖) (idx t ‖y 1 - c‖) (cs ‖y 0 - c‖ ‖y 1 - c‖ ‖y 0 - y 1‖) / (4 * Real.pi * ‖y 0 - c‖ * ‖y 1 - c‖)
  generalize idx t ‖y 0-c‖=i at *; generalize idx t ‖y 1-c‖=j at *
  --> i : ℕ;  a1 : rr t i ≤ ‖y 0 - c‖;  a2 : ‖y 0 - c‖ < rr t (i + 1);  j : ℕ;  b1 : rr t j ≤ ‖y 1 - c‖
  --> b2 : ‖y 1 - c‖ < rr t (j + 1);  z : ¬((i = 0 ∨ nP t ≤ i) ∨ j = 0 ∨ nP t ≤ j)
  --> e : ff t c y = pol t i j (cs ‖y 0 - c‖ ‖y 1 - c‖ ‖y 0 - y 1‖) / (4 * Real.pi * ‖y 0 - c‖ * ‖y 1 - c‖)
  obtain ⟨k,hk,k1,k2⟩ := cover tt 299 (le_trans (by norm_num [tt]) (abs_le.1 cb).1) ((abs_le.1 cb).2.trans (by norm_num [tt]))
  --> k : ℕ;  hk : k < 299 + 1;  k1 : tt k ≤ cs ‖y 0 - c‖ ‖y 1 - c‖ ‖y 0 - y 1‖
  --> k2 : cs ‖y 0 - c‖ ‖y 1 - c‖ ‖y 0 - y 1‖ ≤ tt (k + 1)
  have hi : i ∈ range (nP t) := mem_range.2 (by omega)
  have hj : j ∈ range (nP t) := mem_range.2 (by omega)
  have S := ((single_le_sum (G i hi j hj) (mem_range.2 hk)).trans (single_le_sum (G1 i hi) hj)).trans (single_le_sum G2 hi)
  --> S : gg t c i j k y ≤ ∑ x ∈ range (nP t), ∑ i ∈ range (nP t), ∑ i_1 ∈ range 300, gg t c x i i_1 y
  have w := P.w i (by omega) j (by omega) k hk
  --> w : 0 < ww t i j k
  have T : ww t i j k ≤ wp t c (y 0) (y 1) := by
    rw [wp,if_pos ⟨a2.trans_le (H.mono (by omega) (by omega)),b2.trans_le (H.mono (by omega) (by omega))⟩]
    --> ⊢ ww t i j k ≤ max 0 (1 / ‖y 0 - y 1‖ - softCoulomb (muP t) ‖y 0 - y 1‖)
    refine le_max_of_le_right (short_anti (norm_pos_iff.2 (sub_ne_zero.2 n)) (Real.le_sqrt_of_sq_le ?_) (mu0 t))
    --> ⊢ ‖y 0 - y 1‖ ^ 2 ≤ max (rr t (i + 1) - rr t j) (rr t (j + 1) - rr t i) ^ 2 + 2 * rr t (i + 1) * rr t (j + 1) * (1 - tt k)
    rw [show ‖y 0-y 1‖^2=|‖y 0-c‖-‖y 1-c‖|^2+2*‖y 0-c‖*‖y 1-c‖*(1-cs ‖y 0-c‖ ‖y 1-c‖ ‖y 0-y 1‖) by rw [sq_abs,cs]; field_simp; /-> ⊢ ‖y 0 - y 1‖ ^ 2 = (‖y 0 - c‖ - ‖y 1 - c‖) ^ 2 + (‖y 0 - c‖ * ‖y 1 - c‖ * 2 - (‖y 0 - c‖ ^ 2 + ‖y 1 - c‖ ^ 2 - ‖y 0 - y 1‖ ^ 2)) -/ ring]
    --> ⊢ |‖y 0 - c‖ - ‖y 1 - c‖| ^ 2 + 2 * ‖y 0 - c‖ * ‖y 1 - c‖ * (1 - cs ‖y 0 - c‖ ‖y 1 - c‖ ‖y 0 - y 1‖) ≤ …
    have := a0.trans a2; have := b0.trans b2; have := sub_nonneg.2 (abs_le.1 cb).2
    --> this✝¹ : 0 < rr t (i + 1);  this✝ : 0 < rr t (j + 1)
    --> this : 0 ≤ 1 - cs ‖y 0 - c‖ ‖y 1 - c‖ ‖y 0 - y 1‖
    gcongr ?_^2+2*?_*?_*(1-?_)
    --> ⊢ |‖y 0 - c‖ - ‖y 1 - c‖| ≤ max (rr t (i + 1) - rr t j) (rr t (j + 1) - rr t i)
    rw [abs_eq_max_neg]; /-> ⊢ max (‖y 0 - c‖ - ‖y 1 - c‖) (-(‖y 0 - c‖ - ‖y 1 - c‖)) ≤ max (rr t (i + 1) - rr t j) (rr t (j + 1) - rr t i) -/ exact max_le_max (by linarith) (by linarith)
  refine le_trans ?_ (add_le_add (mul_le_mul_of_nonneg_right T (sq_nonneg u)) (mul_le_mul_of_nonneg_left S (sq_nonneg s)))
  --> ⊢ 2 * s * (ff t c y * u) ≤ ww t i j k * u ^ 2 + s ^ 2 * gg t c i j k y
  have : gg t c i j k y=ff t c y^2/ww t i j k := by
    simp only [gg,tri,ind,Set.indicator,Set.mem_Icc,a1,a2.le,b1,b2.le,k1,k2,and_self,if_true,Pi.one_apply,e]; /-> ⊢ 1 * (1 * (pol t i j (cs ‖y 0 - c‖ ‖y 1 - c‖ ‖y 0 - y 1‖) ^ 2 / ww t i j k)) / (4 * Real.pi * ‖y 0 - c‖ * ‖y 1 - c‖) ^ 2 = (pol t i j (cs ‖y 0 - c‖ ‖y 1 - c‖ ‖y 0 - y 1‖) / (4 * Real.pi * ‖y 0 - c‖ * ‖y 1 - c‖)) ^ 2 / ww t i j k -/ ring
  rw [this]; clear * - w; field_simp; /-> ⊢ 2 * s * ff t c y * u * ww t i j k ≤ u ^ 2 * ww t i j k ^ 2 + s ^ 2 * ff t c y ^ 2 -/ nlinarith [sq_nonneg (ww t i j k*u-s*ff t c y)]
lemma baz (c) {u : Config 2 → ℝ} (h : Test u) : (∫ y, ff t c y*u y)^2/cJ t ≤ ∫ y, wp t c (y 0) (y 1)*u y^2 := by
  have G (i hi j hj k hk) := (@gg_int t H P c i j k hi hj hk).2.1
  --> G : ∀ i ∈ range (nP t), ∀ j ∈ range (nP t), ∀ k ∈ range 300, Integrable (gg t c i j k) volume
  have G1 (i hi j hj) := integrable_finset_sum _ (G i hi j hj)
  --> G1 : ∀ i ∈ range (nP t), ∀ j ∈ range (nP t), Integrable (fun a => ∑ i_1 ∈ range 300, gg t c i j i_1 a) volume
  have G2 (i hi) := integrable_finset_sum _ (G1 i hi)
  --> G2 : ∀ i ∈ range (nP t), Integrable (fun a => ∑ i_1 ∈ range (nP t), ∑ i_2 ∈ range 300, gg t c i i_1 i_2 a) volume
  have G3 := integrable_finset_sum _ G2
  --> G3 : Integrable (fun a => ∑ i ∈ range (nP t), ∑ i_1 ∈ range (nP t), ∑ i_2 ∈ range 300, gg t c i i_1 i_2 a) volume
  have J : ∫ y, ∑ i ∈ range (nP t), ∑ j ∈ range (nP t), ∑ k ∈ range 300, gg t c i j k y ≤ cJ t := by
    refine le_trans ?_ P.s
    --> ⊢ … ≤ ∑ i ∈ range (nP t), ∑ j ∈ range (nP t), ∑ c ∈ range 300, hh t i * (hh t j * ((∑ a ∈ range 4, pc t i j a * ∑ b ∈ range 4, pc t i j b * mom c (a + b)) / ww t i j c)) / 2
    rw [integral_finsetSum _ G2]; refine sum_le_sum fun i hi => ?_
    --> i : ℕ;  hi : i ∈ range (nP t)
    --> ⊢ ∫ (a : Config 2), ∑ i_1 ∈ range (nP t), ∑ i_2 ∈ range 300, gg t c i i_1 i_2 a ≤ …
    rw [integral_finsetSum _ (G1 i hi)]; refine sum_le_sum fun j hj => ?_
    --> j : ℕ;  hj : j ∈ range (nP t)  ⊢ ∫ (a : Config 2), ∑ i_1 ∈ range 300, gg t c i j i_1 a ≤ …
    rw [integral_finsetSum _ (G i hi j hj)]; /-> ⊢ ∑ i_1 ∈ range 300, ∫ (a : Config 2), gg t c i j i_1 a ≤ … -/ exact sum_le_sum fun k hk => (gg_int H P c hi hj hk).2.2.le
  have R := H.rap c
  --> R : ∀ (l : ℕ) (m : ℤ) (a : ℕ), Rapid (md t c l m a)
  have I : Integrable fun y => ff t c y*u y := by unfold ff; /-> ⊢ Integrable (fun y => (∑ l ∈ range 4, ∑ m ∈ Icc (-↑l) ↑l, ∑ k ∈ range 7, cC t l k * (md t c l m (iA k) (y 0) * md t c l m (iB k) (y 1))) * u y) volume -/ fun_prop
  have K := ((wpW t c (0:Fin 2) 1).mul_rapid (h.trial.rapid.pow 2)).integrable
  --> K : Integrable (fun x => wp t c (x 0) (x 1) * u x ^ 2) volume
  have A (s) := integral_mono_ae (I.const_mul (2*s)) (K.fun_add (G3.const_mul (s^2))) (ae_distinct.mono fun y hy => ptw H P c y (hy 0 1 (by decide)) (u y) s)
  --> A : ∀ (s : ℝ), ∫ (x : Config 2), 2 * s * (ff t c x * u x) ≤ ∫ (x : Config 2), wp t c (x 0) (x 1) * u x ^ 2 + s ^ 2 * ∑ i ∈ range (nP t), ∑ i_1 ∈ range (nP t), ∑ i_2 ∈ range 300, gg t c i i_1 i_2 x
  have j := P.j
  --> j : 0 < cJ t
  obtain ⟨s,e⟩ : ∃ s, (∫ y, ff t c y*u y)=s*cJ t := ⟨_,(div_mul_cancel₀ _ j.ne').symm⟩
  have A := A s
  --> A : ∫ (x : Config 2), 2 * s * (ff t c x * u x) ≤ ∫ (x : Config 2), wp t c (x 0) (x 1) * u x ^ 2 + s ^ 2 * ∑ i ∈ range (nP t), ∑ i_1 ∈ range (nP t), ∑ i_2 ∈ range 300, gg t c i i_1 i_2 x
  rw [integral_add K (G3.const_mul _),integral_const_mul,integral_const_mul,e] at A
  --> A : 2 * s * (s * cJ t) ≤ (∫ (a : Config 2), wp t c (a 0) (a 1) * u a ^ 2) + s ^ 2 * ∫ (a : Config 2), ∑ i ∈ range (nP t), ∑ i_1 ∈ range (nP t), ∑ i_2 ∈ range 300, gg t c i i_1 i_2 a
  rw [e,show (s*cJ t)^2/cJ t=s^2*cJ t by field_simp]
  --> ⊢ s ^ 2 * cJ t ≤ ∫ (y : Config 2), wp t c (y 0) (y 1) * u y ^ 2
  linarith [mul_le_mul_of_nonneg_left J (sq_nonneg s)]
lemma chan (c) (Ψ : Fock) (n : inner ℝ Ψ Ψ=1) {l : ℕ} {m v} (hl : l<4) (hm : m ∈ Icc (-l:ℤ) l) (hv : bb Ψ (md t c 0 0 0) (md t c 0 0 0)=v) :
    (∑ k ∈ range 12, cM t l k*gam Ψ (md t c l m (iA k)) (md t c l m (iB k)))+c0 t l+cV t l*inner ℝ v v ≤ 2*∑ k ∈ range 7, cC t l k*inner ℝ (bb Ψ (md t c l m (iA k)) (md t c l m (iB k))) v := by
  obtain ⟨e,U,q,z⟩ := P.c l hl
  --> e : ∀ k < 12, 0 < cE t l k;  U : 0 ≤ cU t l;  q : cC t l 2 = cC t l 1
  --> z : l = 0 ∨ cU t l = 0 ∧ cC t l 0 = 0 ∧ cC t l 1 = 0
  have N (a) (h : a<10) := H.nm c hl hm h
  --> N : ∀ a < 10, Nm (md t c l m a)
  have D := sum_le_sum fun k (h : k ∈ range 4) => dbl Ψ v (N (k+2) (by rw [mem_range] at h; omega)) (cC t l (k+3)) (e (k+3) (by rw [mem_range] at h; /-> k : ℕ;  h : k < 4  ⊢ k + 3 < 12 -/ omega))
  --> D : ∑ i ∈ range 4, (-cE t l (i + 3) * gam Ψ (md t c l m (i + 2)) (md t c l m (i + 2)) - cC t l (i + 3) ^ 2 / (2 * cE t l (i + 3)) * inner ℝ v v) ≤ ∑ i ∈ range 4, 2 * cC t l (i + 3) * inner ℝ (bb Ψ (md t c l m (i + 2)) (md t c l m (i + 2))) v
  have O (a) (h : a<10) : gam Ψ (md t c l m a) (md t c l m a) ≤ 2 := by unfold gam; /-> ⊢ inner ℝ ((Fock.destroy 0 (md t c l m a)) Ψ) ((Fock.destroy 0 (md t c l m a)) Ψ) + inner ℝ ((Fock.destroy 1 (md t c l m a)) Ψ) ((Fock.destroy 1 (md t c l m a)) Ψ) ≤ 2 -/ linarith [dle (N a h) 0 Ψ,dle (N a h) 1 Ψ]
  have F := sum_le_sum fun k (h : k ∈ range 4) => mul_le_mul_of_nonneg_left (O (k+6) (by rw [mem_range] at h; omega)) (e (k+7) (by rw [mem_range] at h; omega)).le
  --> F : ∑ i ∈ range 4, cE t l (i + 7) * gam Ψ (md t c l m (i + 6)) (md t c l m (i + 6)) ≤ ∑ i ∈ range 4, cE t l (i + 7) * 2
  have sy : gam Ψ (md t c l m 0) (md t c l m 1)=gam Ψ (md t c l m 1) (md t c l m 0) := congrArg₂ (·+·) (real_inner_comm _ _) (real_inner_comm _ _)
  simp only [sum_range_succ,sum_range_zero,Nat.reduceAdd] at D F ⊢
  --> F : 0 + cE t l 7 * gam Ψ (md t c l m 6) (md t c l m 6) + cE t l 8 * gam Ψ (md t c l m 7) (md t c l m 7) + cE t l 9 * gam Ψ (md t c l m 8) (md t c l m 8) + cE t l 10 * gam Ψ (md t c l m 9) (md t c l m 9) ≤ 0 + cE t l 7 * 2 + cE t l 8 * 2 + cE t l 9 * 2 + cE t l 10 * 2
  --> ⊢ (long)
  norm_num [-inner_self_eq_norm_sq_to_K,c0,cV,sum_range_succ,cM,iA,iB,q,sy]
  rcases z with rfl|⟨a,b,d⟩
  --> hl : 0 < 4;  hm : m ∈ Icc (-↑0) ↑0;  e : ∀ k < 12, 0 < cE t 0 k;  U : 0 ≤ cU t 0
  --> q : cC t 0 2 = cC t 0 1;  N : ∀ a < 10, Nm (md t c 0 m a)
  --> O : ∀ a < 10, gam Ψ (md t c 0 m a) (md t c 0 m a) ≤ 2
  --> sy : gam Ψ (md t c 0 m 0) (md t c 0 m 1) = gam Ψ (md t c 0 m 1) (md t c 0 m 0)
  --> F : 0 + cE t 0 7 * gam Ψ (md t c 0 m 6) (md t c 0 m 6) + cE t 0 8 * gam Ψ (md t c 0 m 7) (md t c 0 m 7) + cE t 0 9 * gam Ψ (md t c 0 m 8) (md t c 0 m 8) + cE t 0 10 * gam Ψ (md t c 0 m 9) (md t c 0 m 9) ≤ 0 + cE t 0 7 * 2 + cE t 0 8 * 2 + cE t 0 9 * 2 + cE t 0 10 * 2
  --> ⊢ (long)
  · obtain rfl : m=0 := by simpa using hm
    have S := sgl Ψ n (N 0 (by omega)) (md t c 0 0 1) (cC t 0 1) (e 11 (by omega))
    --> S : 2 * cC t 0 1 * gam Ψ (md t c 0 0 1) (md t c 0 0 0) - cE t 0 11 * gam Ψ (md t c 0 0 1) (md t c 0 0 1) - cC t 0 1 ^ 2 / cE t 0 11 * (2 - gam Ψ (md t c 0 0 0) (md t c 0 0 0)) ≤ 2 * cC t 0 1 * inner ℝ (bb Ψ (md t c 0 0 1) (md t c 0 0 0) + bb Ψ (md t c 0 0 0) (md t c 0 0 1)) (bb Ψ (md t c 0 0 0) (md t c 0 0 0))
    --> ⊢ (long)
    have B := mul_le_mul_of_nonneg_left (hub Ψ n (N 0 (by omega))) U
    --> B : cU t 0 * (gam Ψ (md t c 0 0 0) (md t c 0 0 0) - 1) ≤ cU t 0 * inner ℝ (bb Ψ (md t c 0 0 0) (md t c 0 0 0)) (bb Ψ (md t c 0 0 0) (md t c 0 0 0))
    --> ⊢ (long)
    rw [inner_add_left] at S; rw [hv] at S B ⊢; /-> S : … ≤ 2 * cC t 0 1 * (inner ℝ (bb Ψ (md t c 0 0 1) (md t c 0 0 0)) v + inner ℝ (bb Ψ (md t c 0 0 0) (md t c 0 0 1)) v);  B : cU t 0 * (gam Ψ (md t c 0 0 0) (md t c 0 0 0) - 1) ≤ cU t 0 * inner ℝ v v  ⊢ (long) -/ linarith
  --> a : cU t l = 0;  b : cC t l 0 = 0;  d : cC t l 1 = 0  ⊢ (long)
  · have : 0 ≤ cE t l 11*gam Ψ (md t c l m 1) (md t c l m 1) := mul_nonneg (e 11 (by omega)).le (add_nonneg real_inner_self_nonneg real_inner_self_nonneg)
    simp only [a,b,d,zero_pow two_ne_zero,zero_div]; linarith
lemma pairs (c) {ψ : Config 11 → ℝ} (h : Test ψ) (p : Pauli 6 ψ) (n : ∫ x, ψ x^2=1) :
    (∑ l ∈ range 4, ∑ m ∈ Icc (-l:ℤ) l, ∑ k ∈ range 12, cM t l k*∑ i, rdm₁ ψ i (md t c l m (iA k)) (md t c l m (iB k)))+eA t ≤ ∑ i, ∑ j ∈ Iio i, ∫ x, wp t c (x i) (x j)*ψ x^2 := by
  have r := h.trial.rapid; have R := H.rap c
  --> r : Rapid ψ;  R : ∀ (l : ℕ) (m : ℤ) (a : ℕ), Rapid (md t c l m a)
  let Ψ := Fock.embed 6 ψ
  have n : inner ℝ Ψ Ψ=1 := by rw [Fock.inner_embed p r r]; /-> ⊢ ∫ (x : Config 11), ψ x * ψ x = 1 -/ simpa only [sq] using n
  have g (l m a b) : ∑ i, rdm₁ ψ i (md t c l m a) (md t c l m b)=gam Ψ (md t c l m a) (md t c l m b) := by
    rw [sum_by_spin 6,sum_range_succ,sum_range_one,gam,Fock.inner_destroy₁ _ p r (R _ _ _) (R _ _ _),Fock.inner_destroy₁ _ p r (R _ _ _) (R _ _ _)]; /-> ⊢ ∑ i with spin 6 i = 0, … + ∑ i with spin 6 i = 1, rdm₁ ψ i (md t c l m a) (md t c l m b) = spinRdm₁ 6 ψ 0 (md t c l m a) (md t c l m b) + spinRdm₁ 6 ψ 1 (md t c l m a) (md t c l m b) -/ rfl
  let I := (range 4).sigma fun l => Icc (-l:ℤ) l ×ˢ range 7
  let C (a : (_ : ℕ) × ℤ × ℕ) := cC t a.1 a.2.2
  let f (a : (_ : ℕ) × ℤ × ℕ) := md t c a.1 a.2.1 (iA a.2.2)
  let f' (a : (_ : ℕ) × ℤ × ℕ) := md t c a.1 a.2.1 (iB a.2.2)
  have rf (a) : Rapid (f a) := R _ _ _
  have rg (a) : Rapid (f' a) := R _ _ _
  have L := lift_pairs (I:=I) (M:=fun a b => C a*C b/cJ t) (f:=f) (g:=f') 0 1 p h (wpW t c 0 1) (fun a _ => ⟨rf a,rg a⟩) (fun u hu _ => by
    --> u : (Fin 2 → Space) → ℝ;  hu : Test u;  x✝ : 0 = 1 → Pauli 2 u
    --> ⊢ ∑ a ∈ I, ∑ b ∈ I, C a * C b / cJ t * ((∫ (y : Fin 2 → Space), f a (y 0) * f' a (y 1) * u y) * ∫ (y : Fin 2 → Space), f b (y 0) * f' b (y 1) * u y) ≤ ∫ (y : Config 2), wp t c (y 0) (y 1) * u y ^ 2
    refine le_trans (le_of_eq ?_) (baz H P c hu)
    --> ⊢ … = (∫ (y : Config 2), ff t c y * u y) ^ 2 / cJ t
    have : ∫ y, ff t c y*u y=∑ a ∈ I, C a*∫ y, f a (y 0)*f' a (y 1)*u y := by
      simp only [←integral_const_mul]; rw [←integral_finsetSum _ (by intro a _; simp only [f,f']; /-> a : (_ : ℕ) × ℤ × ℕ;  a✝ : a ∈ I  ⊢ Integrable (fun a_1 => C a * (md t c a.fst a.snd.1 (iA a.snd.2) (a_1 0) * md t c a.fst a.snd.1 (iB a.snd.2) (a_1 1) * u a_1)) volume -/ fun_prop)]
      --> ⊢ ∫ (y : Config 2), ff t c y * u y = ∫ (a : Fin 2 → Space), ∑ i ∈ I, C i * (f i (a 0) * f' i (a 1) * u a)
      simp only [I,sum_sigma,sum_product,ff,sum_mul,C,f,f',mul_assoc]
    rw [this,sq,sum_mul_sum]; simp only [sum_div]
    --> ⊢ … = ∑ x ∈ I, ∑ i ∈ I, (C x * ∫ (y : Fin 2 → Space), f x (y 0) * f' x (y 1) * u y) * (C i * ∫ (y : Fin 2 → Space), f i (y 0) * f' i (y 1) * u y) / cJ t
    exact sum_congr rfl fun _ _ => sum_congr rfl fun _ _ => by ring)
  --> L : ∑ a ∈ I, ∑ b ∈ I, C a * C b / cJ t * spinRdm₂ 6 ψ 0 1 (f a) (f' a) (f b) (f' b) ≤ ∑ i with spin 6 i = 0, ∑ j with spin 6 j = 1 ∧ j ≠ i, ∫ (x : Config 11), wp t c (![x i, x j] 0) (![x i, x j] 1) * ψ x ^ 2
  obtain ⟨v,hv⟩ : ∃ v, bb Ψ (md t c 0 0 0) (md t c 0 0 0)=v := ⟨_,rfl⟩
  obtain ⟨F,hF⟩ : ∃ F, F=∑ a ∈ I, C a•bb Ψ (f a) (f' a) := ⟨_,rfl⟩
  have e : ∑ a ∈ I, ∑ b ∈ I, C a*C b/cJ t*spinRdm₂ 6 ψ 0 1 (f a) (f' a) (f b) (f' b)=(-1)^2/cJ t*inner ℝ F F := by
    rw [hF,sum_inner]; simp only [inner_sum,mul_sum]
    --> ⊢ … = ∑ x ∈ I, ∑ i ∈ I, (-1) ^ 2 / cJ t * inner ℝ (C x • bb Ψ (f x) (f' x)) (C i • bb Ψ (f i) (f' i))
    refine sum_congr rfl fun a _ => sum_congr rfl fun b _ => ?_
    --> a : (_ : ℕ) × ℤ × ℕ;  x✝¹ : a ∈ I;  b : (_ : ℕ) × ℤ × ℕ;  x✝ : b ∈ I
    --> ⊢ … = (-1) ^ 2 / cJ t * inner ℝ (C a • bb Ψ (f a) (f' a)) (C b • bb Ψ (f b) (f' b))
    rw [real_inner_smul_left,real_inner_smul_right,bb,bb,Fock.inner_destroy₂ _ _ p r (rf _) (rg _) (rf _) (rg _)]; /-> ⊢ … = (-1) ^ 2 / cJ t * (C a * (C b * spinRdm₂ 6 ψ 0 1 (f a) (f' a) (f b) (f' b))) -/ ring
  have Y := young v F (-1) P.j
  --> Y : 0 ≤ cJ t * inner ℝ v v + 2 * -1 * inner ℝ v F + (-1) ^ 2 / cJ t * inner ℝ F F
  have e2 : inner ℝ v F=∑ l ∈ range 4, ∑ m ∈ Icc (-l:ℤ) l, ∑ k ∈ range 7, cC t l k*inner ℝ (bb Ψ (md t c l m (iA k)) (md t c l m (iB k))) v := by
    rw [real_inner_comm,hF,sum_inner]; /-> ⊢ ∑ i ∈ I, inner ℝ (C i • bb Ψ (f i) (f' i)) v = … -/ simp only [real_inner_smul_left,I,sum_sigma,sum_product,C,f,f']
  have S := sum_le_sum fun l (hl : l ∈ range 4) => sum_le_sum fun m hm => chan H P c Ψ n (m:=m) (mem_range.1 hl) hm hv
  --> S : ∑ i ∈ range 4, ∑ i_1 ∈ Icc (-↑i) ↑i, (∑ k ∈ range 12, cM t i k * gam Ψ (md t c i i_1 (iA k)) (md t c i i_1 (iB k)) + c0 t i + cV t i * inner ℝ v v) ≤ ∑ i ∈ range 4, ∑ i_1 ∈ Icc (-↑i) ↑i, 2 * ∑ k ∈ range 7, cC t i k * inner ℝ (bb Ψ (md t c i i_1 (iA k)) (md t c i i_1 (iB k))) v
  simp only [sum_add_distrib,cardm] at S
  --> S : ∑ x ∈ range 4, ∑ x_1 ∈ Icc (-↑x) ↑x, ∑ k ∈ range 12, cM t x k * gam Ψ (md t c x x_1 (iA k)) (md t c x x_1 (iB k)) + ∑ x ∈ range 4, (2 * ↑x + 1) * c0 t x + ∑ x ∈ range 4, (2 * ↑x + 1) * (cV t x * inner ℝ v v) ≤ …
  simp only [←mul_sum,←mul_assoc,←sum_mul] at S
  --> S : … + (∑ i ∈ range 4, (2 * ↑i + 1) * cV t i) * inner ℝ v v ≤ 2 * ∑ i ∈ range 4, ∑ i_1 ∈ Icc (-↑i) ↑i, …
  rw [←e2] at S
  --> S : … ≤ 2 * inner ℝ v F
  refine le_trans ?_ (L.trans ?_)
  --> ⊢ … ≤ ∑ a ∈ I, ∑ b ∈ I, C a * C b / cJ t * spinRdm₂ 6 ψ 0 1 (f a) (f' a) (f b) (f' b)
  · rw [e]; simp only [g,eA]
    --> ⊢ ∑ x ∈ range 4, ∑ x_1 ∈ Icc (-↑x) ↑x, ∑ x_2 ∈ range 12, cM t x x_2 * gam Ψ (md t c x x_1 (iA x_2)) (md t c x x_1 (iB x_2)) + ∑ l ∈ range 4, (2 * ↑l + 1) * c0 t l ≤ (-1) ^ 2 / cJ t * inner ℝ F F
    linarith [mul_le_mul_of_nonneg_right P.v (real_inner_self_nonneg (x:=v))]
  --> ⊢ ∑ i with spin 6 i = 0, ∑ j with spin 6 j = 1 ∧ j ≠ i, ∫ (x : Config 11), wp t c (![x i, x j] 0) (![x i, x j] 1) * ψ x ^ 2 ≤ …
  · have sy (x y) : wp t c x y=wp t c y x := by simp only [wp,and_comm,norm_sub_rev x y]
    have nn (i j : Fin 11) : 0 ≤ ∫ x, wp t c (x i) (x j)*ψ x^2 := integral_nonneg fun x => mul_nonneg (wp0 _ _ _ _) (sq_nonneg _)
    rw [sum_comm' (s:=univ) (t:=fun i : Fin 11 => Iio i) (t':=univ) (s':=fun j => Ioi j) (by simp)]
    --> ⊢ … ≤ ∑ y, ∑ x > y, ∫ (x_1 : Config 11), wp t c (x_1 x) (x_1 y) * ψ x_1 ^ 2
    refine le_trans (sum_le_sum fun i hi => ?_) (sum_le_sum_of_subset_of_nonneg (subset_univ _) fun i _ _ => sum_nonneg fun j _ => nn j i)
    --> i : Fin 11;  hi : i ∈ {i | spin 6 i = 0}
    --> ⊢ … ≤ ∑ x > i, ∫ (x_1 : Config 11), wp t c (x_1 x) (x_1 i) * ψ x_1 ^ 2
    refine le_trans (sum_le_sum fun j _ => ?_) (sum_le_sum_of_subset_of_nonneg (fun j hj => ?_) fun j _ _ => nn j i)
    --> j : Fin 11;  x✝ : j ∈ {j | spin 6 j = 1 ∧ j ≠ i}
    --> ⊢ … ≤ ∫ (x : Config 11), wp t c (x j) (x i) * ψ x ^ 2
    · exact le_of_eq (congrArg _ (funext fun x => congrArg (·*ψ x^2) (sy _ _)))
    --> j : Fin 11;  hj : j ∈ {j | spin 6 j = 1 ∧ j ≠ i}  ⊢ j ∈ Ioi i
    · simp [spin] at hi hj ⊢; /-> hi : ↑i < 6;  hj : 6 ≤ ↑j ∧ ¬j = i  ⊢ i < j -/ omega
end
end W
end

-- Module Up
def Up.Facts : Prop :=
  (∀ «p» : ℕ, «p» < (51 : ℕ) → ((0 : ℝ) < (Numerics.«ua» «p»))) ∧
  (∀ «s» : ℕ, «s» < (2 : ℕ) → (∀ «i» : ℕ, «i» < ((6 : ℕ) - «s») → ((0 : ℝ) < (Numerics.«uW» «s» «i» «i»)))) ∧
  (∀ «a» : ℕ, «a» < (5 : ℕ) → ((Real.sqrt (∑ «k» ∈ Finset.range (3 : ℕ), (((Numerics.«uR» «a» «k») - … (the rest restates the numerics in Lean)
section
namespace W
open QM Numerics Finset
noncomputable section
def pt (X : ℕ → ℕ → ℝ) (a : ℕ) : Space := !₂[X a 0,X a 1,X a 2]
lemma pt_ap (X a) (k : Fin 3) : pt X a k = X a k := by fin_cases k <;> rfl
lemma sites_ap (a : Fin 5) (k : Fin 3) : sites a k = site a k := by
  fin_cases a <;> fin_cases k <;> simp [sites,site]
def ub (p : ℕ) := gto (ua p) (pt uX p) (fun _ => 0)
theorem upp (h : Up.Facts) : ∃ R : Fin 5 → Space, (∀ a, ‖R a-sites a‖≤0.15) ∧ energyAt R < upper := by
  obtain ⟨ha,hw,hr,he,-⟩ := h
  --> ha : ∀ p < 51, 0 < ua p;  hw : ∀ s < 2, ∀ i < 6 - s, 0 < uW s i i
  --> hr : ∀ a < 5, √(∑ k ∈ range 3, (uR a k - site a k) ^ 2) ≤ 0.15
  --> he : ∑ a ∈ range 5, ∑ b ∈ range a, uZ a * uZ b / √(∑ k ∈ range 3, (uR a k - uR b k) ^ 2) + ∑ p ∈ range 51, ∑ q ∈ range 51, (uP 0 p q + uP 1 p q) * (uT p q - ∑ a ∈ range 5, uZ a * uV p q a) + (∑ p ∈ range 51, ∑ q ∈ range 51, ∑ r ∈ range 51, ∑ s ∈ range 51, ((uP 0 p q + uP 1 p q) * (uP 0 r s + uP 1 r s) - uP 0 p s * uP 0 q r - uP 1 p s * uP 1 q r) * uG p q r s) / 2 < upper
  refine ⟨fun a => pt uR a,fun a => ?_,?_⟩
  --> a : Fin 5  ⊢ ‖(fun a => pt uR ↑a) a - sites a‖ ≤ 0.15
  · simpa [EuclideanSpace.norm_eq,pt_ap,sites_ap,sum_range] using hr a a.2
  --> ⊢ (energyAt fun a => pt uR ↑a) < upper
  change (molecule 11 6 (nucleiOf 5 uZ uR)).groundEnergy < _
  --> ⊢ (molecule 11 6 (nucleiOf 5 uZ uR)).groundEnergy < upper
  have hb : ∀ p<51, Trial (ub p) := fun p hp => by have := ha p hp; unfold ub; /-> p : ℕ;  hp : p < 51;  this : 0 < ua p  ⊢ Trial (gto (ua p) (pt uX p) fun x => 0) -/ fun_prop (disch := assumption)
  have pp {p q} (hp : p<51) (hq : q<51) : 0<ua p+ua q := add_pos (ha p hp) (ha q hq)
  have ho (s) (hs : s<2) : Orbitals (6-s) (combine 51 ub (uU s)) := by
    refine orbitals_of_gramSchmidt hb uS (uC s) (uW s) ?_ ?_ ?_ (hw s hs)
    --> ⊢ ∀ p < 51, ∀ q < 51, ∫ (y : Space), ub p y * ub q y = uS p q
    · intro p hp q hq
      --> p : ℕ;  hp : p < 51;  q : ℕ;  hq : q < 51
      simp only [ub,gto_overlap (pp hp hq),uS,uo,prod_range,pt_ap]
    --> ⊢ ∀ j < 6 - s, ∀ i ≤ j, uW s i j = ∑ p ∈ range 51, uC s j p * ∑ q ∈ range 51, uS p q * uC s i q - ∑ k ∈ range i, uW s k j * uW s k i / uW s k k
    · intro j _ i _; rw [uW]; /-> j : ℕ;  a✝¹ : j < 6 - s;  i : ℕ;  a✝ : i ≤ j  ⊢ uW0 s i j - … = ∑ p ∈ range 51, uC s j p * ∑ q ∈ range 51, uS p q * uC s i q - ∑ k ∈ range i, uW s k j * uW s k i / uW s k k -/ first | rfl | simp [uW0]
    --> ⊢ ∀ (i p : ℕ), uU s i p = (uC s i p - ∑ k ∈ range i, uW s k i / √(uW s k k) * uU s k p) / √(uW s i i)
    · intro i p; /-> i p : ℕ -/ rw [uU]
  have A := ho 0 (by omega)
  --> A : Orbitals (6 - 0) (combine 51 ub (uU 0))
  have B := ho 1 (by omega)
  --> B : Orbitals (6 - 1) (combine 51 ub (uU 1))
  obtain ⟨t,p,n⟩ := occupy_spec (N:=11) A B rfl
  --> t : Trial (occupy 11 (6 - 0) (combine 51 ub (uU 0)) (combine 51 ub (uU 1)))
  --> p : Pauli (6 - 0) (occupy 11 (6 - 0) (combine 51 ub (uU 0)) (combine 51 ub (uU 1)))
  --> n : ∫ (x : Config 11), occupy 11 (6 - 0) (combine 51 ub (uU 0)) (combine 51 ub (uU 1)) x ^ 2 = 1
  refine (regular_molecule _ _ _).groundEnergy_lt ((smoothable_pauli 6).admits t p) ?_
  --> ⊢ (molecule 11 6 (nucleiOf 5 uZ uR)).energy (occupy 11 (6 - 0) (combine 51 ub (uU 0)) (combine 51 ub (uU 1))) < upper * ∫ (x : Config 11), occupy 11 (6 - 0) (combine 51 ub (uU 0)) (combine 51 ub (uU 1)) x ^ 2
  rw [n,mul_one,←form_self,(elements_molecule 11 6 _).density hb (P:=uP 0) (Q:=uP 1) A B rfl (fun _ _ => rfl) (fun _ _ => rfl),nuclearRepulsion_nucleiOf]
  refine lt_of_eq_of_lt (congrArg₂ (·+·) (congrArg₂ (·+·) rfl ?_) (congrArg (·/(2:ℝ)) ?_)) he
  --> ⊢ ∑ p ∈ range 51, ∑ q ∈ range 51, (uP 0 p q + uP 1 p q) * form₁ (fun y => -(List.map (fun n => n.1 / ‖y - n.2‖) (nucleiOf 5 uZ uR)).sum) (ub p) (ub q) = ∑ p ∈ range 51, ∑ q ∈ range 51, (uP 0 p q + uP 1 p q) * (uT p q - ∑ a ∈ range 5, uZ a * uV p q a)
  · refine sum_congr rfl fun p hp => sum_congr rfl fun q hq => congrArg _ ?_
    --> p : ℕ;  hp : p ∈ range 51;  q : ℕ;  hq : q ∈ range 51  ⊢ … = uT p q - ∑ a ∈ range 5, uZ a * uV p q a
    rw [mem_range] at hp hq
    --> hp : p < 51;  hq : q < 51
    have := hb p hp; have := hb q hq
    --> this✝ : Trial (ub p);  this : Trial (ub q)
    simp only [sum_nucleiOf]
    --> ⊢ form₁ (fun y => -∑ x ∈ range 5, uZ x / ‖y - !₂[uR x 0, uR x 1, uR x 2]‖) (ub p) (ub q) = …
    rw [form₁_eq (by fun_prop) (hb p hp) (hb q hq),sub_eq_add_neg]
    --> ⊢ ∑ k, (∫ (x : Space), pd (unit k) (ub p) x * pd (unit k) (ub q) x) / 2 + ∫ (x : Space), (-∑ x_1 ∈ range 5, uZ x_1 / ‖x - !₂[uR x_1 0, uR x_1 1, uR x_1 2]‖) * (ub p x * ub q x) = uT p q + -∑ a ∈ range 5, uZ a * uV p q a
    congr 1
    --> ⊢ ∑ k, (∫ (x : Space), pd (unit k) (ub p) x * pd (unit k) (ub q) x) / 2 = uT p q
    · simp only [ub,gto_slopes (pp hp hq),uT,uo,prod_range,sum_range,pt_ap,Fin.val_inj]
    --> ⊢ … = -∑ a ∈ range 5, uZ a * uV p q a
    have e (a) : uV p q a = ∫ x, 1/‖x-pt uR a‖*(ub p x*ub q x) := by
      simp only [ub,gto_coulomb (pp hp hq),hermiteSum,hermiteCoulomb_eq,zero_add,sum_range_one]; rfl
    simp only [e,←integral_const_mul]
    --> ⊢ … = -∑ x ∈ range 5, ∫ (a : Space), uZ x * (1 / ‖a - pt uR x‖ * (ub p a * ub q a))
    rw [←integral_finsetSum _ (by intros; fun_prop),←integral_neg]
    --> ⊢ … = ∫ (a : Space), -∑ i ∈ range 5, uZ i * (1 / ‖a - pt uR i‖ * (ub p a * ub q a))
    simp only [neg_mul,sum_mul,pt,div_eq_mul_inv,one_mul,mul_assoc]
  --> ⊢ ∑ p ∈ range 51, ∑ q ∈ range 51, ∑ r ∈ range 51, ∑ s ∈ range 51, ((uP 0 p q + uP 1 p q) * (uP 0 r s + uP 1 r s) - uP 0 p s * uP 0 q r - uP 1 p s * uP 1 q r) * ∫ (y : Space) (z : Space), (ub p * ub q) y * (ub r * ub s) z / ‖y - z‖ = ∑ p ∈ range 51, ∑ q ∈ range 51, ∑ r ∈ range 51, ∑ s ∈ range 51, ((uP 0 p q + uP 1 p q) * (uP 0 r s + uP 1 r s) - uP 0 p s * uP 0 q r - uP 1 p s * uP 1 q r) * uG p q r s
  · refine sum_congr rfl fun p hp => sum_congr rfl fun q hq => sum_congr rfl fun r hr => sum_congr rfl fun s hs => congrArg _ ?_
    --> p : ℕ;  hp : p ∈ range 51;  q : ℕ;  hq : q ∈ range 51;  r : ℕ;  hr : r ∈ range 51;  s : ℕ
    --> hs : s ∈ range 51
    --> ⊢ ∫ (y : Space) (z : Space), (ub p * ub q) y * (ub r * ub s) z / ‖y - z‖ = uG p q r s
    rw [mem_range] at hp hq hr hs
    --> hp : p < 51;  hq : q < 51;  hr : r < 51;  hs : s < 51
    simp only [ub,Pi.mul_apply,gto_repulsion (pp hp hq) (pp hr hs),hermiteSum,hermiteCoulomb_eq,zero_add,sum_range_one,Matrix.cons_val,pow_zero,one_mul,Pi.add_apply]; rfl
end
end W
end

-- Module Gl
def Gl.Facts : Prop :=
  (∀ «a» : ℕ, «a» < (6 : ℕ) → ((0 : ℝ) < (Numerics.«vw» «a»))) ∧
  (∀ «k» : ℕ, «k» < (22 : ℕ) → ((0 : ℝ) < (Numerics.«wid» «k»))) ∧
  (∀ «t» : ℕ, «t» < (3 : ℕ) → (∀ «k» : ℕ, «k» < (22 : ℕ) → (∀ «i» : ℕ, «i» < (1100 : ℕ) → (∀ «j» : ℕ, «j» < (16 : ℕ) → ((Numerics.«lw» «t» «k» … (the rest restates the numerics in Lean)
section
namespace W
open QM Finset Numerics
noncomputable section
def ci (k : ℕ) (x : ℝ) := min ⌊20*x+off k/50⌋₊ (2*hN k-1)
def ce (x : Space) := (ci 0 (x 0),ci 1 (x 1),ci 2 (x 2))
def on3 {α : Type} (f : ℕ → ℕ → ℕ → α) (p : ℕ×ℕ×ℕ) := f p.1 p.2.1 p.2.2
lemma ci_lt (k x) : ci k x<2*hN k := by unfold ci hN; /-> ⊢ min ⌊20 * x + ↑(off k) / 50⌋₊ ((2 * if k = 0 then 101 else if k = 1 then 190 else 126) - 1) < 2 * if k = 0 then 101 else if k = 1 then 190 else 126 -/ split_ifs <;> omega
lemma ce_fr : FR ce := by
  have h (k) : FR (ci k) := ⟨(Nat.measurable_floor.comp (by fun_prop)).min measurable_const,(Set.finite_Iio (2*hN k)).subset (by rintro _ ⟨x,rfl⟩; /-> k : ℕ;  x : ℝ  ⊢ ci k x ∈ Set.Iio (2 * hN k) -/ exact ci_lt k x)⟩
  exact ((h 0).pre (by fun_prop)).pair (((h 1).pre (by fun_prop)).pair ((h 2).pre (by fun_prop)))
lemma flo (x : ℝ) : ⌊x-1⌋₊=⌊x⌋₊-1 := Nat.floor_sub_one x
lemma nbr (k x) (f : ℕ → ℝ) (z : f (ci k x)=0) : bd k (ci k x) (f (nU k (ci k x)))+bd k (ci k x) (f (ci k x-1)) ≤ f (ci k (x+1/20))+f (ci k (x-1/20)) := by
  have A (a b) (h : b=a ∨ b=ci k x ∧ (ci k x=0 ∨ ci k x=2*hN k-1)) : bd k (ci k x) (f a) ≤ f b := by
    unfold bd; rcases h with rfl|⟨rfl,h⟩
    --> ⊢ (if ci k x = 0 ∨ ci k x = 2 * hN k - 1 then min 0 (f b) else f b) ≤ f b
    · split_ifs <;> simp
    --> h : ci k x = 0 ∨ ci k x = 2 * hN k - 1
    --> ⊢ (if ci k x = 0 ∨ ci k x = 2 * hN k - 1 then min 0 (f a) else f a) ≤ f (ci k x)
    · rw [if_pos h,z]; /-> ⊢ min 0 (f a) ≤ 0 -/ simp
  have a : ⌊20*x+off k/50⌋₊=⌊20*(x+1/20)+off k/50⌋₊-1 := by rw [←flo]; congr 1; /-> ⊢ 20 * x + ↑(off k) / 50 = 20 * (x + 1 / 20) + ↑(off k) / 50 - 1 -/ ring
  have b : ⌊20*(x-1/20)+off k/50⌋₊=⌊20*x+off k/50⌋₊-1 := by rw [←flo]; congr 1; /-> ⊢ 20 * (x - 1 / 20) + ↑(off k) / 50 = 20 * x + ↑(off k) / 50 - 1 -/ ring
  refine add_le_add (A _ _ ?_) (A _ _ ?_) <;> simp only [ci,nU] <;> omega
lemma d2_eq (a : Fin 5) (k : Fin 3) (i : ℕ) : (d2 a k i:ℝ)=1000000*((50*i+25-off k)/1000-sites a k)^2 := by
  have A (a b) : (nd a b:ℝ)^2=((a:ℝ)-b)^2 := by
    rcases le_total a b with h|h <;> simp [nd,Nat.sub_eq_zero_of_le h,Nat.cast_sub h]; /-> h : a ≤ b  ⊢ (↑b - ↑a) ^ 2 = (↑a - ↑b) ^ 2 -/ ring
  have B : (sN a k:ℝ)=1000*sites a k+off k := by rw [sites_ap]; /-> ⊢ ↑(sN ↑a ↑k) = 1000 * site ↑a ↑k + ↑(off ↑k) -/ fin_cases a <;> fin_cases k <;> norm_num [sN,site,off]
  rw [d2,Nat.cast_pow,A,B]; push_cast; /-> ⊢ (50 * ↑i + 25 - (1000 * (sites a).ofLp k + ↑(off ↑k))) ^ 2 = … -/ ring
lemma coord (a : Fin 5) (k : Fin 3) (x : ℝ) : |x-(50*ci k x+25-off k)/1000| ≤ 1/40 ∨ 25000000 ≤ d2 a k (ci k x) ∧ 5 ≤ |x-sites a k| := by
  have B : 25000000 ≤ d2 a k 0 ∧ 25000000 ≤ d2 a k (2*hN k-1) ∧ 5 ≤ sites a k+off k/1000 ∧ 20*(sites a k+5)+off k/50 ≤ ((2*hN k-1:ℕ):ℝ)+1 := by
    rw [sites_ap]; /-> ⊢ 25000000 ≤ d2 (↑a) (↑k) 0 ∧ … ∧ 5 ≤ site ↑a ↑k + ↑(off ↑k) / 1000 ∧ 20 * (site ↑a ↑k + 5) + ↑(off ↑k) / 50 ≤ ↑(2 * hN ↑k - 1) + 1 -/ fin_cases a <;> fin_cases k <;> norm_num [sN,site,off,d2,nd,hN]
  obtain ⟨b1,b2,b3,b4⟩ := B
  --> b1 : 25000000 ≤ d2 (↑a) (↑k) 0;  b2 : 25000000 ≤ d2 (↑a) (↑k) (2 * hN ↑k - 1)
  --> b3 : 5 ≤ (sites a).ofLp k + ↑(off ↑k) / 1000
  --> b4 : 20 * ((sites a).ofLp k + 5) + ↑(off ↑k) / 50 ≤ ↑(2 * hN ↑k - 1) + 1
  unfold ci
  --> ⊢ |x - (50 * ↑(min ⌊20 * x + ↑(off ↑k) / 50⌋₊ (2 * hN ↑k - 1)) + 25 - ↑(off ↑k)) / 1000| ≤ 1 / 40 ∨ 25000000 ≤ d2 (↑a) (↑k) (min ⌊20 * x + ↑(off ↑k) / 50⌋₊ (2 * hN ↑k - 1)) ∧ 5 ≤ |x - (sites a).ofLp k|
  rcases le_total (20*x+off k/50) 0 with h|h
  --> h : 20 * x + ↑(off ↑k) / 50 ≤ 0
  · right; rw [Nat.floor_of_nonpos h,Nat.zero_min]; /-> ⊢ 25000000 ≤ d2 (↑a) (↑k) 0 ∧ 5 ≤ |x - (sites a).ofLp k| -/ exact ⟨b1,le_abs.2 (.inr (by linarith))⟩
  --> h : 0 ≤ 20 * x + ↑(off ↑k) / 50
  have l := Nat.floor_le h; have u := Nat.lt_floor_add_one (20*x+off k/50)
  --> l : ↑⌊20 * x + ↑(off ↑k) / 50⌋₊ ≤ 20 * x + ↑(off ↑k) / 50
  --> u : 20 * x + ↑(off ↑k) / 50 < ↑⌊20 * x + ↑(off ↑k) / 50⌋₊ + 1
  rcases le_or_gt ⌊20*x+off k/50⌋₊ (2*hN k-1) with g|g
  --> g : ⌊20 * x + ↑(off ↑k) / 50⌋₊ ≤ 2 * hN ↑k - 1
  · left; rw [min_eq_left g,abs_le]; /-> ⊢ -(1 / 40) ≤ x - (50 * ↑⌊20 * x + ↑(off ↑k) / 50⌋₊ + 25 - ↑(off ↑k)) / 1000 ∧ x - (50 * ↑⌊20 * x + ↑(off ↑k) / 50⌋₊ + 25 - ↑(off ↑k)) / 1000 ≤ 1 / 40 -/ constructor <;> linarith
  --> g : 2 * hN ↑k - 1 < ⌊20 * x + ↑(off ↑k) / 50⌋₊
  · right; rw [min_eq_right g.le]
    --> ⊢ 25000000 ≤ d2 (↑a) (↑k) (2 * hN ↑k - 1) ∧ 5 ≤ |x - (sites a).ofLp k|
    have : ((2*hN k-1:ℕ):ℝ)+1 ≤ ⌊20*x+off k/50⌋₊ := by exact_mod_cast g
    exact ⟨b2,le_abs.2 (.inl (by linarith))⟩
lemma win (a : Fin 5) (x : Space) {m} (e : m=on3 (mi a) (ce x)) : √((m:ℝ)/200) ≤ ‖x-sites a‖+0.0434 ∧ (m<5000 → ‖x-sites a‖ ≤ √(((m:ℝ)+1)/200)+0.0434) := by
  obtain ⟨D,hD⟩ : ∃ D, D=∑ k : Fin 3, d2 a k (ci k (x k)) := ⟨_,rfl⟩
  replace e : m=min (D/5000) 5000 := by rw [e,hD,Fin.sum_univ_three]; /-> ⊢ on3 (mi ↑a) (ce x) = min ((d2 (↑a) (↑0) (ci (↑0) (x.ofLp 0)) + d2 (↑a) (↑1) (ci (↑1) (x.ofLp 1)) + d2 (↑a) (↑2) (ci (↑2) (x.ofLp 2))) / 5000) 5000 -/ rfl
  let p : Space := .toLp 2 fun k => (50*ci k (x k)+25-off k)/1000
  by_cases h : ∀ k, |x k-p k| ≤ 1/40
  --> h : ∀ (k : Fin 3), |x.ofLp k - p.ofLp k| ≤ 1 / 40
  · have A : ‖x-p‖ ≤ 0.0434 := by
      rw [EuclideanSpace.norm_eq,Real.sqrt_le_left (by norm_num)]
      --> ⊢ ∑ i, ‖(x - p).ofLp i‖ ^ 2 ≤ 434e-4 ^ 2
      exact (sum_le_sum fun k _ => pow_le_pow_left₀ (abs_nonneg _) (h k) 2).trans (by norm_num)
    have B : (D:ℝ)=1000000*‖p-sites a‖^2 := by simp [hD,d2_eq,EuclideanSpace.norm_sq_eq,mul_sum,p]
    have C := abs_norm_sub_norm_le (x-sites a) (p-sites a)
    --> C : |‖x - sites a‖ - ‖p - sites a‖| ≤ ‖x - sites a - (p - sites a)‖
    rw [sub_sub_sub_cancel_right,abs_le] at C
    --> C : -‖x - p‖ ≤ ‖x - sites a‖ - ‖p - sites a‖ ∧ ‖x - sites a‖ - ‖p - sites a‖ ≤ ‖x - p‖
    constructor
    --> ⊢ √(↑m / 200) ≤ ‖x - sites a‖ + 434e-4
    · have : (m:ℝ)*5000 ≤ D := by exact_mod_cast (by omega : m*5000 ≤ D)
      have : √((m:ℝ)/200) ≤ ‖p-sites a‖ := (Real.sqrt_le_left (norm_nonneg _)).2 (by linarith)
      linarith [C.1]
    --> ⊢ m < 5000 → ‖x - sites a‖ ≤ √((↑m + 1) / 200) + 434e-4
    · intro k
      --> k : m < 5000
      have : (D:ℝ) ≤ (m+1)*5000 := by exact_mod_cast (by omega : D ≤ (m+1)*5000)
      have : ‖p-sites a‖ ≤ √(((m:ℝ)+1)/200) := Real.le_sqrt_of_sq_le (by linarith)
      linarith [C.2]
  --> h : ¬∀ (k : Fin 3), |x.ofLp k - p.ofLp k| ≤ 1 / 40
  · obtain ⟨k,h⟩ := not_forall.1 h
    --> k : Fin 3;  h : ¬|x.ofLp k - p.ofLp k| ≤ 1 / 40
    obtain ⟨u,v⟩ := (coord a k (x k)).resolve_left h
    --> u : 25000000 ≤ d2 (↑a) (↑k) (ci (↑k) (x.ofLp k));  v : 5 ≤ |x.ofLp k - (sites a).ofLp k|
    have := single_le_sum (f:=fun k : Fin 3 => d2 a k (ci k (x k))) (fun _ _ => Nat.zero_le _) (mem_univ k)
    --> this : d2 (↑a) (↑k) (ci (↑k) (x.ofLp k)) ≤ ∑ x_1, d2 (↑a) (↑x_1) (ci (↑x_1) (x.ofLp x_1))
    have m5 : m=5000 := by omega
    refine ⟨?_,by omega⟩
    --> ⊢ √(↑m / 200) ≤ ‖x - sites a‖ + 434e-4
    have A : |x k-sites a k| ≤ ‖x-sites a‖ := PiLp.norm_apply_le (x-sites a) k
    have : √((m:ℝ)/200) ≤ 5 := (Real.sqrt_le_left (by norm_num)).2 (by norm_num [m5])
    linarith
lemma sl_le (q w : ℝ) {a b r} (h : 0 ≤ a) (l : a ≤ r) (u : r ≤ b) : sl q w a b ≤ q*softCoulomb (1/√w) r := by
  simp only [sl,←softCoulomb_eq_boys]; split_ifs with k
  --> k : 0 ≤ q  ⊢ q * softCoulomb (1 / √w) b ≤ q * softCoulomb (1 / √w) r
  · exact mul_le_mul_of_nonneg_left (soft_anti (by positivity) (h.trans l) u) k
  --> k : ¬0 ≤ q  ⊢ q * softCoulomb (1 / √w) a ≤ q * softCoulomb (1 / √w) r
  · exact mul_le_mul_of_nonpos_left (soft_anti (by positivity) h l) (by linarith)
lemma ty3 (a : Fin 5) : ty a<3 := by unfold ty; /-> ⊢ (↑a + 1) / 2 < 3 -/ omega
def FL (x y : Space) := on3 (on3 fl (ce x)) (ce y)
def BF (k) (x : Space) := FL x (x+(1/20:ℝ)•unit k)+FL x (x-(1/20:ℝ)•unit k)
def CC := ∑ a ∈ range 5, (∑ b ∈ range a, pC a b-selfE (ty a)/2)
variable (HR : Rad.Facts) (G : Gl.Facts)
include HR G
lemma lw_le {t k r} (ht : t<3) (hk : k<22) (hr : 0 ≤ r) : lw t k (idx t r) ≤ ∑ a ∈ range 6, qq t a*softCoulomb (1/√(wid k+vw a)) r-(zz t/r+vv t r) := by
  have H := getRF HR ht
  --> H : RF t
  obtain ⟨-,-,A,B,-⟩ := G
  --> A : ∀ t < 3, ∀ k < 22, ∀ i < 1100, ∀ j < 16, lw t k i ≤ ∑ a ∈ range 6, sl (qq t a) (wid k + vw a) (sb t i j) (sb t i (j + 1)) - if i < 600 then sv0 t i else ↑(zz t) / sb t i j
  --> B : ∀ t < 3, ∀ k < 22, lw t k 1100 ≤ ∑ a ∈ range 6, -|qq t a| * (1 / rr t 1100) - ↑(zz t) / rr t 1100
  have l := H.lo hr
  --> l : rr t (idx t r) ≤ r
  unfold vv
  --> ⊢ lw t k (idx t r) ≤ … - (↑(zz t) / r + (sv t (idx t r) - zi t (idx t r) / r))
  rcases (idx_le t r).lt_or_eq with h|h
  --> h : idx t r < 1100
  · have u := idx_hi h
    --> u : r < rr t (idx t r + 1)
    generalize idx t r=i at *
    --> i : ℕ;  l : rr t i ≤ r;  h : i < 1100;  u : r < rr t (i + 1)
    --> ⊢ lw t k i ≤ ∑ a ∈ range 6, qq t a * softCoulomb (1 / √(wid k + vw a)) r - (↑(zz t) / r + (sv t i - zi t i / r))
    obtain ⟨j,hj,a,b⟩ := cover (sb t i) 15 (x:=r) (by simpa [sb] using l) (by simpa [sb,hh] using u.le)
    --> j : ℕ;  hj : j < 15 + 1;  a : sb t i j ≤ r;  b : r ≤ sb t i (j + 1)
    have := H.nn h.le; have := H.h i h
    --> this✝ : 0 ≤ rr t i;  this : 0 < hh t i
    refine (A t ht k hk i h j hj).trans (sub_le_sub (sum_le_sum fun _ _ => sl_le _ _ (by unfold sb; positivity) a b) ?_)
    --> ⊢ ↑(zz t) / r + (sv t i - zi t i / r) ≤ if i < 600 then sv0 t i else ↑(zz t) / sb t i j
    unfold sv zi; split_ifs
    --> h✝ : i < 600  ⊢ ↑(zz t) / r + (sv0 t i - ↑(zz t) / r) ≤ sv0 t i
    · linarith
    --> h✝ : ¬i < 600  ⊢ ↑(zz t) / r + (0 - 0 / r) ≤ ↑(zz t) / sb t i j
    have := H.pos (by omega) h.le
    --> this : 0 < rr t i
    simp only [zero_div,sub_zero,add_zero]; gcongr; unfold sb; /-> ⊢ 0 < rr t i + hh t i * ↑j / 16 -/ positivity
  --> h : idx t r = 1100
  · rw [h] at l ⊢
    --> l : rr t 1100 ≤ r  ⊢ lw t k 1100 ≤ … - (↑(zz t) / r + (sv t 1100 - zi t 1100 / r))
    have p := H.pos (i:=1100) (by omega) le_rfl
    --> p : 0 < rr t 1100
    refine (B t ht k hk).trans (sub_le_sub (sum_le_sum fun a _ => ?_) ?_)
    --> a : ℕ;  x✝ : a ∈ range 6
    --> ⊢ -|qq t a| * (1 / rr t 1100) ≤ qq t a * softCoulomb (1 / √(wid k + vw a)) r
    · exact le_trans (mul_le_mul_of_nonpos_left ((softCoulomb_le _ (p.trans_le l)).trans (by gcongr)) (by simp)) (mul_le_mul_of_nonneg_right (neg_abs_le _) (softCoulomb_nonneg (by positivity) _))
    --> ⊢ ↑(zz t) / r + (sv t 1100 - zi t 1100 / r) ≤ ↑(zz t) / rr t 1100
    · simp [sv,zi]; /-> ⊢ ↑(zz t) / r ≤ ↑(zz t) / rr t 1100 -/ gcongr
variable {R : Fin 5 → Space} (hR : ∀ a, ‖R a-sites a‖ ≤ 0.15)
include hR
lemma tab (a : Fin 5) (x : Space) : ia (ty a) (on3 (mi a) (ce x)) ≤ idx (ty a) ‖x-R a‖ ∧ th (ty a) (idx (ty a) ‖x-R a‖) ≤ tT (ty a) (on3 (mi a) (ce x)) ∧ ∀ k<22, tU (ty a) k (on3 (mi a) (ce x)) ≤ lw (ty a) k (idx (ty a) ‖x-R a‖) := by
  have H := getRF HR (ty3 a)
  --> H : RF (ty ↑a)
  obtain ⟨l,u⟩ := win a x rfl
  --> l : √(↑(on3 (mi ↑a) (ce x)) / 200) ≤ ‖x - sites a‖ + 434e-4
  --> u : on3 (mi ↑a) (ce x) < 5000 → ‖x - sites a‖ ≤ √((↑(on3 (mi ↑a) (ce x)) + 1) / 200) + 434e-4
  have hm : on3 (mi a) (ce x)<5001 := by unfold on3 mi; /-> ⊢ min ((d2 (↑a) 0 (ce x).1 + d2 (↑a) 1 (ce x).2.1 + d2 (↑a) 2 (ce x).2.2) / 5000) 5000 < 5001 -/ omega
  generalize on3 (mi a) (ce x)=m at *
  --> m : ℕ;  l : √(↑m / 200) ≤ ‖x - sites a‖ + 434e-4
  --> u : m < 5000 → ‖x - sites a‖ ≤ √((↑m + 1) / 200) + 434e-4;  hm : m < 5001
  --> ⊢ ia (ty ↑a) m ≤ idx (ty ↑a) ‖x - R a‖ ∧ th (ty ↑a) (idx (ty ↑a) ‖x - R a‖) ≤ tT (ty ↑a) m ∧ ∀ k < 22, tU (ty ↑a) k m ≤ …
  obtain ⟨A,B,C,D⟩ := G.2.2.2.2.1 _ (ty3 a) m hm
  --> A : ia (ty ↑a) m ≤ 1100;  B : ia (ty ↑a) m = 0 ∨ rr (ty ↑a) (ia (ty ↑a) m) + 0.1934 ≤ √(↑m / 200)
  --> C : 1100 < ib (ty ↑a) m ∨ m < 5000 ∧ √((↑m + 1) / 200) + 0.1934 < rr (ty ↑a) (ib (ty ↑a) m)
  --> D : ∀ i < 1101, i < ia (ty ↑a) m ∨ ib (ty ↑a) m ≤ i ∨ th (ty ↑a) i ≤ tT (ty ↑a) m ∧ ∀ k < 22, tU (ty ↑a) k m ≤ lw (ty ↑a) k i
  have T := abs_norm_sub_norm_le (x-sites a) (x-R a)
  --> T : |‖x - sites a‖ - ‖x - R a‖| ≤ ‖x - sites a - (x - R a)‖
  rw [sub_sub_sub_cancel_left,abs_le] at T
  --> T : -‖R a - sites a‖ ≤ ‖x - sites a‖ - ‖x - R a‖ ∧ ‖x - sites a‖ - ‖x - R a‖ ≤ ‖R a - sites a‖
  have r := hR a; have I := idx_le (ty a) ‖x-R a‖
  --> r : ‖R a - sites a‖ ≤ 0.15;  I : idx (ty ↑a) ‖x - R a‖ ≤ 1100
  have p : ia (ty a) m ≤ idx (ty a) ‖x-R a‖ := by
    rcases B with B|B
    --> B : ia (ty ↑a) m = 0
    · omega
    --> B : rr (ty ↑a) (ia (ty ↑a) m) + 0.1934 ≤ √(↑m / 200)
    · exact idx_ge A (by linarith [T.2])
  have q : idx (ty a) ‖x-R a‖ < ib (ty a) m := by
    rcases C with C|⟨C,E⟩
    --> C : 1100 < ib (ty ↑a) m
    · omega
    --> C : m < 5000;  E : √((↑m + 1) / 200) + 0.1934 < rr (ty ↑a) (ib (ty ↑a) m)
    by_contra n
    --> n : ¬idx (ty ↑a) ‖x - R a‖ < ib (ty ↑a) m  ⊢ False
    linarith [u C,H.mono (not_lt.1 n) I,H.lo (norm_nonneg (x-R a)),T.1]
  exact ⟨p,((D _ (by omega)).resolve_left (not_lt.2 p)).resolve_left (not_le.2 q)⟩
lemma loc (x : Space) : 0 ≤ on3 gT (ce x) ∧ 0<on3 ph (ce x) ∧ (∀ a : Fin 5, ‖x-R a‖<rr (ty a) (nP (ty a)) → wid (kP (ty a)) ≤ wid (on3 lv (ce x))) ∧
    ee-200*∑ k, BF k x+∑ a : Fin 5, vv (ty a) ‖x-R a‖+∑ a : Fin 5, zz (ty a)/‖x-R a‖ ≤ (∑ a : Fin 5, ∑ c ∈ range 6, qq (ty a) c*softCoulomb (1/√(wid (on3 lv (ce x))+vw c)) ‖x-R a‖)-1/√(2*Real.pi*wid (on3 lv (ce x))) := by
  obtain ⟨A,B,C,D⟩ := G.2.2.2.2.2.1 _ (ci_lt 0 (x 0)) _ (ci_lt 1 (x 1)) _ (ci_lt 2 (x 2))
  --> A : 0 ≤ gT (ci 0 (x.ofLp 0)) (ci 1 (x.ofLp 1)) (ci 2 (x.ofLp 2))
  --> B : 0 < ph (ci 0 (x.ofLp 0)) (ci 1 (x.ofLp 1)) (ci 2 (x.ofLp 2))
  --> C : ∀ a < 5, nP (ty a) ≤ ia (ty a) (mi a (ci 0 (x.ofLp 0)) (ci 1 (x.ofLp 1)) (ci 2 (x.ofLp 2))) ∨ wid (kP (ty a)) ≤ wid (lv (ci 0 (x.ofLp 0)) (ci 1 (x.ofLp 1)) (ci 2 (x.ofLp 2)))
  refine ⟨A,B,fun a h => (C a a.2).resolve_left fun k => ?_,?_⟩
  --> a : Fin 5;  h : ‖x - R a‖ < rr (ty ↑a) (nP (ty ↑a))
  --> k : nP (ty ↑a) ≤ ia (ty ↑a) (mi (↑a) (ci 0 (x.ofLp 0)) (ci 1 (x.ofLp 1)) (ci 2 (x.ofLp 2)))  ⊢ False
  · have H := getRF HR (ty3 a)
    --> H : RF (ty ↑a)
    linarith [H.mono (k.trans (tab HR G hR a x).1) (idx_le _ _),H.lo (norm_nonneg (x-R a))]
  --> ⊢ ee - 200 * ∑ k, BF k x + ∑ a, vv (ty ↑a) ‖x - R a‖ + ∑ a, ↑(zz (ty ↑a)) / ‖x - R a‖ ≤ ∑ a, ∑ c ∈ range 6, qq (ty ↑a) c * softCoulomb (1 / √(wid (on3 lv (ce x)) + vw c)) ‖x - R a‖ - 1 / √(2 * Real.pi * wid (on3 lv (ce x)))
  have k : on3 lv (ce x)<22 := Nat.mod_lt _ (by omega)
  have S := sum_le_sum fun a (_ : a ∈ univ) => ((tab HR G hR a x).2.2 _ k).trans (lw_le HR G (ty3 a) k (norm_nonneg _))
  --> S : ∑ i, tU (ty ↑i) (on3 lv (ce x)) (on3 (mi ↑i) (ce x)) ≤ ∑ i, (∑ a ∈ range 6, qq (ty ↑i) a * softCoulomb (1 / √(wid (on3 lv (ce x)) + vw a)) ‖x - R i‖ - (↑(zz (ty ↑i)) / ‖x - R i‖ + vv (ty ↑i) ‖x - R i‖))
  have z : FL x x=0 := by simp [FL,on3,ce,fl,B.ne']
  have n0 := nbr 0 (x 0) (fun i => on3 fl (ce x) i (ci 1 (x 1)) (ci 2 (x 2))) z
  --> n0 : bd 0 (ci 0 (x.ofLp 0)) (on3 fl (ce x) (nU 0 (ci 0 (x.ofLp 0))) (ci 1 (x.ofLp 1)) (ci 2 (x.ofLp 2))) + bd 0 (ci 0 (x.ofLp 0)) (on3 fl (ce x) (ci 0 (x.ofLp 0) - 1) (ci 1 (x.ofLp 1)) (ci 2 (x.ofLp 2))) ≤ on3 fl (ce x) (ci 0 (x.ofLp 0 + 1 / 20)) (ci 1 (x.ofLp 1)) (ci 2 (x.ofLp 2)) + on3 fl (ce x) (ci 0 (x.ofLp 0 - 1 / 20)) (ci 1 (x.ofLp 1)) (ci 2 (x.ofLp 2))
  have n1 := nbr 1 (x 1) (fun i => on3 fl (ce x) (ci 0 (x 0)) i (ci 2 (x 2))) z
  --> n1 : bd 1 (ci 1 (x.ofLp 1)) (on3 fl (ce x) (ci 0 (x.ofLp 0)) (nU 1 (ci 1 (x.ofLp 1))) (ci 2 (x.ofLp 2))) + bd 1 (ci 1 (x.ofLp 1)) (on3 fl (ce x) (ci 0 (x.ofLp 0)) (ci 1 (x.ofLp 1) - 1) (ci 2 (x.ofLp 2))) ≤ on3 fl (ce x) (ci 0 (x.ofLp 0)) (ci 1 (x.ofLp 1 + 1 / 20)) (ci 2 (x.ofLp 2)) + on3 fl (ce x) (ci 0 (x.ofLp 0)) (ci 1 (x.ofLp 1 - 1 / 20)) (ci 2 (x.ofLp 2))
  have n2 := nbr 2 (x 2) (fun i => on3 fl (ce x) (ci 0 (x 0)) (ci 1 (x 1)) i) z
  --> n2 : bd 2 (ci 2 (x.ofLp 2)) (on3 fl (ce x) (ci 0 (x.ofLp 0)) (ci 1 (x.ofLp 1)) (nU 2 (ci 2 (x.ofLp 2)))) + bd 2 (ci 2 (x.ofLp 2)) (on3 fl (ce x) (ci 0 (x.ofLp 0)) (ci 1 (x.ofLp 1)) (ci 2 (x.ofLp 2) - 1)) ≤ on3 fl (ce x) (ci 0 (x.ofLp 0)) (ci 1 (x.ofLp 1)) (ci 2 (x.ofLp 2 + 1 / 20)) + on3 fl (ce x) (ci 0 (x.ofLp 0)) (ci 1 (x.ofLp 1)) (ci 2 (x.ofLp 2 - 1 / 20))
  rw [sum_range] at D
  rw [sum_sub_distrib,sum_add_distrib] at S
  --> S : … ≤ ∑ x_1, ∑ a ∈ range 6, qq (ty ↑x_1) a * softCoulomb (1 / √(wid (on3 lv (ce x)) + vw a)) ‖x - R x_1‖ - (∑ x_1, ↑(zz (ty ↑x_1)) / ‖x - R x_1‖ + ∑ x_1, vv (ty ↑x_1) ‖x - R x_1‖)
  simp only [Fin.sum_univ_three,BF,FL,on3,ce,unit,PiLp.add_apply,PiLp.sub_apply,PiLp.smul_apply,EuclideanSpace.single_apply,Fin.reduceEq,if_true,if_false,smul_eq_mul,mul_one,mul_zero,add_zero,sub_zero] at S n0 n1 n2 ⊢
  --> S : ∑ i, tU (ty ↑i) (lv (ci 0 (x.ofLp 0)) (ci 1 (x.ofLp 1)) (ci 2 (x.ofLp 2))) (mi (↑i) (ci 0 (x.ofLp 0)) (ci 1 (x.ofLp 1)) (ci 2 (x.ofLp 2))) ≤ ∑ x_1, ∑ a ∈ range 6, qq (ty ↑x_1) a * softCoulomb (1 / √(wid (lv (ci 0 (x.ofLp 0)) (ci 1 (x.ofLp 1)) (ci 2 (x.ofLp 2))) + vw a)) ‖x - R x_1‖ - …
  --> ⊢ (long)
  linarith
lemma dis (a b : Fin 5) : sD a b-0.3 ≤ ‖R a-R b‖ ∧ ‖R a-R b‖ ≤ sD a b+0.3 := by
  have e : sD a b=‖sites a-sites b‖ := by simp [sD,EuclideanSpace.norm_eq,sites_ap,sum_range]
  have := dist_dist_dist_le (R a) (R b) (sites a) (sites b)
  --> this : dist (dist (R a) (R b)) (dist (sites a) (sites b)) ≤ dist (R a) (sites a) + dist (R b) (sites b)
  simp only [dist_eq_norm,Real.norm_eq_abs,abs_le] at this
  --> this : -(‖R a - sites a‖ + ‖R b - sites b‖) ≤ ‖R a - R b‖ - ‖sites a - sites b‖ ∧ ‖R a - R b‖ - ‖sites a - sites b‖ ≤ ‖R a - sites a‖ + ‖R b - sites b‖
  constructor <;> linarith [this.1,this.2,hR a,hR b]
lemma split (x y : Space) (n : x≠y) : softCoulomb (1/√(wid (on3 lv (ce x))+wid (on3 lv (ce y)))) ‖x-y‖+∑ a : Fin 5, wp (ty a) (R a) x y ≤ 1/‖x-y‖ := by
  have p := norm_pos_iff.2 (sub_ne_zero.2 n)
  --> p : 0 < ‖x - y‖
  by_cases h : ∃ a : Fin 5, ‖x-R a‖<rr (ty a) (nP (ty a)) ∧ ‖y-R a‖<rr (ty a) (nP (ty a))
  --> h : ∃ a, ‖x - R a‖ < rr (ty ↑a) (nP (ty ↑a)) ∧ ‖y - R a‖ < rr (ty ↑a) (nP (ty ↑a))
  · obtain ⟨a,h⟩ := h
    --> a : Fin 5;  h : ‖x - R a‖ < rr (ty ↑a) (nP (ty ↑a)) ∧ ‖y - R a‖ < rr (ty ↑a) (nP (ty ↑a))
    rw [sum_eq_single_of_mem a (mem_univ _),wp,if_pos h,max_eq_right (sub_nonneg.2 (softCoulomb_le _ p))]
    --> ⊢ … + (1 / ‖x - y‖ - softCoulomb (muP (ty ↑a)) ‖x - y‖) ≤ 1 / ‖x - y‖
    · have A := (loc HR G hR x).2.2.1 a h.1; have B := (loc HR G hR y).2.2.1 a h.2
      --> A : wid (kP (ty ↑a)) ≤ wid (on3 lv (ce x));  B : wid (kP (ty ↑a)) ≤ wid (on3 lv (ce y))
      have := G.2.2.2.2.2.2.2.2.1 _ (ty3 a)
      --> this : 0 < wid (kP (ty ↑a))
      have := softCoulomb_mono ‖x-y‖ (show 1/√(wid (on3 lv (ce x))+wid (on3 lv (ce y))) ≤ muP (ty a) by unfold muP; /-> ⊢ 1 / √(wid (on3 lv (ce x)) + wid (on3 lv (ce y))) ≤ 1 / √(wid (kP (ty ↑a)) + wid (kP (ty ↑a))) -/ gcongr)
      --> this : (fun x_1 => softCoulomb x_1 ‖x - y‖) (1 / √(wid (on3 lv (ce x)) + wid (on3 lv (ce y)))) ≤ (fun x_1 => softCoulomb x_1 ‖x - y‖) (muP (ty ↑a))
      linarith
    --> ⊢ ∀ b ∈ univ, b ≠ a → wp (ty ↑b) (R b) x y = 0
    · intro b _ n; refine if_neg fun k => ?_
      --> b : Fin 5;  a✝ : b ∈ univ;  n : b ≠ a
      --> k : ‖x - R b‖ < rr (ty ↑b) (nP (ty ↑b)) ∧ ‖y - R b‖ < rr (ty ↑b) (nP (ty ↑b))  ⊢ False
      have T (a b : Fin 5) (l : b<a) : rr (ty a) (nP (ty a))+rr (ty b) (nP (ty b))<‖x-R a‖+‖x-R b‖ := by
        have := dist_triangle_left (R a) (R b) x
        --> this : dist (R a) (R b) ≤ dist x (R a) + dist x (R b)
        simp only [dist_eq_norm] at this
        --> this : ‖R a - R b‖ ≤ ‖x - R a‖ + ‖x - R b‖
        linarith [(G.2.2.2.2.2.2.1 a a.2 b l).1,(dis HR G hR a b).1]
      rcases lt_or_gt_of_ne n with l|l <;> linarith [T _ _ l,h.1,k.1]
  --> h : ¬∃ a, ‖x - R a‖ < rr (ty ↑a) (nP (ty ↑a)) ∧ ‖y - R a‖ < rr (ty ↑a) (nP (ty ↑a))
  · rw [sum_eq_zero fun a _ => show wp (ty (a:Fin 5)) (R a) x y=0 from if_neg (not_exists.1 h a),add_zero]; /-> ⊢ softCoulomb (1 / √(wid (on3 lv (ce x)) + wid (on3 lv (ce y)))) ‖x - y‖ ≤ 1 / ‖x - y‖ -/ exact softCoulomb_le _ p
lemma con : CC+(∑ a : Fin 5, ∑ c ∈ range 6, ∑ b : Fin 5, ∑ d ∈ range 6, qq (ty a) c*softCoulomb (1/√(vw c+vw d)) ‖R a-R b‖*qq (ty b) d)/2 ≤ nuclearRepulsion (List.ofFn fun a : Fin 5 => ((zz (ty a):ℝ),R a)) := by
  obtain ⟨K,e⟩ : ∃ K : Fin 5 → Fin 5 → ℝ, ∀ a b, K a b=∑ c ∈ range 6, ∑ d ∈ range 6, qq (ty a) c*softCoulomb (1/√(vw c+vw d)) ‖R a-R b‖*qq (ty b) d := ⟨_,fun _ _ => rfl⟩
  have s (a b) : K a b=K b a := by
    rw [e,e,sum_comm]; /-> ⊢ ∑ y ∈ range 6, ∑ x ∈ range 6, qq (ty ↑a) x * softCoulomb (1 / √(vw x + vw y)) ‖R a - R b‖ * qq (ty ↑b) y = ∑ c ∈ range 6, ∑ d ∈ range 6, qq (ty ↑b) c * softCoulomb (1 / √(vw c + vw d)) ‖R b - R a‖ * qq (ty ↑a) d -/ exact sum_congr rfl fun c _ => sum_congr rfl fun d _ => by rw [norm_sub_rev,add_comm]; /-> c : ℕ;  x✝¹ : c ∈ range 6;  d : ℕ;  x✝ : d ∈ range 6  ⊢ qq (ty ↑a) d * … * qq (ty ↑b) c = qq (ty ↑b) c * softCoulomb (1 / √(vw c + vw d)) ‖R b - R a‖ * qq (ty ↑a) d -/ ring
  have d (a) : K a a=selfE (ty a) := by simp only [e,sub_self,norm_zero,softCoulomb_zero,selfE]
  have P (a b : Fin 5) (l : b<a := by decide) : pC a b+(K a b+K b a)/2 ≤ (zz (ty b):ℝ)*zz (ty a)/‖R b-R a‖ := by
    obtain ⟨u,v⟩ := dis HR G hR a b
    --> u : sD ↑a ↑b - 0.3 ≤ ‖R a - R b‖;  v : ‖R a - R b‖ ≤ sD ↑a ↑b + 0.3
    obtain ⟨j,hj,u,v⟩ := cover (sd a b) 5999 (x:=‖R a-R b‖) (by unfold sd; push_cast; linarith) (by unfold sd; push_cast; /-> ⊢ ‖R a - R b‖ ≤ sD ↑a ↑b - 0.3 + 6000 / 10000 -/ linarith)
    --> j : ℕ;  hj : j < 5999 + 1;  u : sd (↑a) (↑b) j ≤ ‖R a - R b‖;  v : ‖R a - R b‖ ≤ sd (↑a) (↑b) (j + 1)
    obtain ⟨p,q⟩ := (G.2.2.2.2.2.2.1 a a.2 b l).2 j hj
    --> p : 0 < sd (↑a) (↑b) j
    --> q : pC ↑a ↑b ≤ ↑(zz (ty ↑a)) * ↑(zz (ty ↑b)) / sd (↑a) (↑b) (j + 1) + ∑ c ∈ range 6, ∑ d ∈ range 6, sl (-(qq (ty ↑a) c * qq (ty ↑b) d)) (vw c + vw d) (sd (↑a) (↑b) j) (sd (↑a) (↑b) (j + 1))
    have := p.trans_le u
    --> this : 0 < ‖R a - R b‖
    have : pC a b ≤ (zz (ty a):ℝ)*zz (ty b)/‖R a-R b‖+ -K a b := q.trans (add_le_add (by gcongr) (by
      --> ⊢ ∑ c ∈ range 6, ∑ d ∈ range 6, sl (-(qq (ty ↑a) c * qq (ty ↑b) d)) (vw c + vw d) (sd (↑a) (↑b) j) (sd (↑a) (↑b) (j + 1)) ≤ -K a b
      simp only [e,←sum_neg_distrib]
      --> ⊢ … ≤ ∑ x ∈ range 6, ∑ x_1 ∈ range 6, -(qq (ty ↑a) x * softCoulomb (1 / √(vw x + vw x_1)) ‖R a - R b‖ * qq (ty ↑b) x_1)
      exact sum_le_sum fun _ _ => sum_le_sum fun _ _ => (sl_le _ _ p.le u v).trans (le_of_eq (by ring))))
    rw [s b a,norm_sub_rev,mul_comm]; /-> ⊢ pC ↑a ↑b + (K a b + K a b) / 2 ≤ ↑(zz (ty ↑a)) * ↑(zz (ty ↑b)) / ‖R a - R b‖ -/ linarith
  rw [sum_congr rfl fun a _ => sum_comm]
  --> ⊢ CC + (∑ a, ∑ y, ∑ x ∈ range 6, ∑ d ∈ range 6, qq (ty ↑a) x * softCoulomb (1 / √(vw x + vw d)) ‖R a - R y‖ * qq (ty ↑y) d) / 2 ≤ …
  simp only [←e]
  --> ⊢ CC + (∑ x, ∑ x_1, K x x_1) / 2 ≤ nuclearRepulsion (List.ofFn fun a => (↑(zz (ty ↑a)), R a))
  have := P 1 0; have := P 2 0; have := P 2 1; have := P 3 0; have := P 3 1; have := P 3 2; have := P 4 0; have := P 4 1; have := P 4 2; have := P 4 3
  --> this✝⁸ : pC ↑1 ↑0 + (K 1 0 + K 0 1) / 2 ≤ ↑(zz (ty ↑0)) * ↑(zz (ty ↑1)) / ‖R 0 - R 1‖
  --> this✝⁷ : pC ↑2 ↑0 + (K 2 0 + K 0 2) / 2 ≤ ↑(zz (ty ↑0)) * ↑(zz (ty ↑2)) / ‖R 0 - R 2‖
  --> this✝⁶ : pC ↑2 ↑1 + (K 2 1 + K 1 2) / 2 ≤ ↑(zz (ty ↑1)) * ↑(zz (ty ↑2)) / ‖R 1 - R 2‖
  --> this✝⁵ : pC ↑3 ↑0 + (K 3 0 + K 0 3) / 2 ≤ ↑(zz (ty ↑0)) * ↑(zz (ty ↑3)) / ‖R 0 - R 3‖
  --> this✝⁴ : pC ↑3 ↑1 + (K 3 1 + K 1 3) / 2 ≤ ↑(zz (ty ↑1)) * ↑(zz (ty ↑3)) / ‖R 1 - R 3‖
  --> this✝³ : pC ↑3 ↑2 + (K 3 2 + K 2 3) / 2 ≤ ↑(zz (ty ↑2)) * ↑(zz (ty ↑3)) / ‖R 2 - R 3‖
  --> this✝² : pC ↑4 ↑0 + (K 4 0 + K 0 4) / 2 ≤ ↑(zz (ty ↑0)) * ↑(zz (ty ↑4)) / ‖R 0 - R 4‖
  --> this✝¹ : pC ↑4 ↑1 + (K 4 1 + K 1 4) / 2 ≤ ↑(zz (ty ↑1)) * ↑(zz (ty ↑4)) / ‖R 1 - R 4‖
  --> this✝ : pC ↑4 ↑2 + (K 4 2 + K 2 4) / 2 ≤ ↑(zz (ty ↑2)) * ↑(zz (ty ↑4)) / ‖R 2 - R 4‖
  --> this : pC ↑4 ↑3 + (K 4 3 + K 3 4) / 2 ≤ ↑(zz (ty ↑3)) * ↑(zz (ty ↑4)) / ‖R 3 - R 4‖
  clear P s e hR
  simp [Fin.sum_univ_five,d,CC,sum_range_succ,nuclearRepulsion,List.ofFn_succ] at *
  --> this✝⁸ : pC 2 0 + (K 2 0 + K 0 2) / 2 ≤ ↑(zz (ty 0)) * ↑(zz (ty 2)) / ‖R 0 - R 2‖
  --> this✝⁷ : pC 3 0 + (K 3 0 + K 0 3) / 2 ≤ ↑(zz (ty 0)) * ↑(zz (ty 3)) / ‖R 0 - R 3‖
  --> this✝⁶ : pC 3 2 + (K 3 2 + K 2 3) / 2 ≤ ↑(zz (ty 2)) * ↑(zz (ty 3)) / ‖R 2 - R 3‖;  d : True
  --> this✝⁵ : pC 1 0 + (K 1 0 + K 0 1) / 2 ≤ ↑(zz (ty 0)) * ↑(zz (ty 1)) / ‖R 0 - R 1‖
  --> this✝⁴ : pC 2 1 + (K 2 1 + K 1 2) / 2 ≤ ↑(zz (ty 1)) * ↑(zz (ty 2)) / ‖R 1 - R 2‖
  --> this✝³ : pC 3 1 + (K 3 1 + K 1 3) / 2 ≤ ↑(zz (ty 1)) * ↑(zz (ty 3)) / ‖R 1 - R 3‖
  --> this✝² : pC 4 0 + (K 4 0 + K 0 4) / 2 ≤ ↑(zz (ty 0)) * ↑(zz (ty 4)) / ‖R 0 - R 4‖
  --> this✝¹ : pC 4 1 + (K 4 1 + K 1 4) / 2 ≤ ↑(zz (ty 1)) * ↑(zz (ty 4)) / ‖R 1 - R 4‖
  --> this✝ : pC 4 2 + (K 4 2 + K 2 4) / 2 ≤ ↑(zz (ty 2)) * ↑(zz (ty 4)) / ‖R 2 - R 4‖
  --> this : pC 4 3 + (K 4 3 + K 3 4) / 2 ≤ ↑(zz (ty 3)) * ↑(zz (ty 4)) / ‖R 3 - R 4‖  ⊢ (long)
  linarith
lemma pot (x : Config 11) (n : ∀ i j, i≠j → x i≠x j) :
    (11*ee+CC)+∑ i, (∑ a : Fin 5, vv (ty a) ‖x i-R a‖-200*∑ k, BF k (x i))+∑ a : Fin 5, ∑ i, ∑ j ∈ Iio i, wp (ty a) (R a) (x i) (x j) ≤ (molecule 11 6 (List.ofFn fun a : Fin 5 => ((zz (ty a):ℝ),R a))).potential x := by
  have O := onsager_clouds x (w:=fun i => wid (on3 lv (ce (x i)))) (fun i => G.2.1 _ (Nat.mod_lt _ (by omega))) ((univ : Finset (Fin 5)) ×ˢ range 6) (fun a => qq (ty a.1) a.2) (fun a => R a.1) (v:=fun a => vw a.2) (fun a h => G.1 _ (mem_range.1 (mem_product.1 h).2))
  --> O : ∑ i, (∑ a ∈ univ ×ˢ range 6, qq (ty ↑a.1) a.2 * softCoulomb (1 / √(wid (on3 lv (ce (x i))) + vw a.2)) ‖x i - R a.1‖ - 1 / √(2 * Real.pi * wid (on3 lv (ce (x i))))) - (∑ a ∈ univ ×ˢ range 6, ∑ b ∈ univ ×ˢ range 6, qq (ty ↑a.1) a.2 * softCoulomb (1 / √(vw a.2 + vw b.2)) ‖R a.1 - R b.1‖ * qq (ty ↑b.1) b.2) / 2 ≤ ∑ i, ∑ j < i, softCoulomb (1 / √(wid (on3 lv (ce (x i))) + wid (on3 lv (ce (x j))))) ‖x i - x j‖
  simp only [sum_product] at O
  --> O : ∑ x_1, (∑ x_2, ∑ x_3 ∈ range 6, qq (ty ↑x_2) x_3 * softCoulomb (1 / √(wid (on3 lv (ce (x x_1))) + vw x_3)) ‖x x_1 - R x_2‖ - 1 / √(2 * Real.pi * wid (on3 lv (ce (x x_1))))) - (∑ x, ∑ x_1 ∈ range 6, ∑ x_2, ∑ x_3 ∈ range 6, qq (ty ↑x) x_1 * softCoulomb (1 / √(vw x_1 + vw x_3)) ‖R x - R x_2‖ * qq (ty ↑x_2) x_3) / 2 ≤ …
  have A := sum_le_sum fun i (_ : i ∈ univ) => (loc HR G hR (x i)).2.2.2
  --> A : ∑ i, (ee - 200 * ∑ k, BF k (x i) + ∑ a, vv (ty ↑a) ‖x i - R a‖ + ∑ a, ↑(zz (ty ↑a)) / ‖x i - R a‖) ≤ ∑ i, (∑ a, ∑ c ∈ range 6, qq (ty ↑a) c * softCoulomb (1 / √(wid (on3 lv (ce (x i))) + vw c)) ‖x i - R a‖ - 1 / √(2 * Real.pi * wid (on3 lv (ce (x i)))))
  have B := sum_le_sum fun i (_ : i ∈ univ) => sum_le_sum fun j (h : j ∈ Iio i) => split HR G hR (x i) (x j) (n _ _ (mem_Iio.1 h).ne')
  --> B : ∑ i, ∑ i_1 < i, (softCoulomb (1 / √(wid (on3 lv (ce (x i))) + wid (on3 lv (ce (x i_1))))) ‖x i - x i_1‖ + ∑ a, wp (ty ↑a) (R a) (x i) (x i_1)) ≤ ∑ i, ∑ i_1 < i, 1 / ‖x i - x i_1‖
  have C := con HR G hR
  --> C : CC + (∑ a, ∑ c ∈ range 6, ∑ b, ∑ d ∈ range 6, qq (ty ↑a) c * softCoulomb (1 / √(vw c + vw d)) ‖R a - R b‖ * qq (ty ↑b) d) / 2 ≤ nuclearRepulsion (List.ofFn fun a => (↑(zz (ty ↑a)), R a))
  have e : ∑ a : Fin 5, ∑ i, ∑ j ∈ Iio i, wp (ty a) (R a) (x i) (x j)=∑ i, ∑ j ∈ Iio i, ∑ a : Fin 5, wp (ty a) (R a) (x i) (x j) := by
    rw [sum_comm]; /-> ⊢ ∑ y, ∑ x_1, ∑ j < y, wp (ty ↑x_1) (R x_1) (x y) (x j) = ∑ i, ∑ j < i, ∑ a, wp (ty ↑a) (R a) (x i) (x j) -/ exact sum_congr rfl fun _ _ => sum_comm
  rw [e]
  --> ⊢ … + ∑ i, ∑ j < i, ∑ a, wp (ty ↑a) (R a) (x i) (x j) ≤ …
  simp only [molecule,coulomb,List.map_ofFn,List.sum_ofFn,Function.comp,sum_add_distrib,sum_sub_distrib,sum_const,card_univ,Fintype.card_fin,nsmul_eq_mul,Nat.cast_ofNat] at O A B ⊢
  --> O : ∑ x_1, … - ∑ x_1, … - … ≤ …
  --> A : 11 * ee - ∑ x_1, 200 * ∑ k, BF k (x x_1) + ∑ x_1, ∑ a, vv (ty ↑a) ‖x x_1 - R a‖ + ∑ x_1, ∑ a, ↑(zz (ty ↑a)) / ‖x x_1 - R a‖ ≤ ∑ x_1, ∑ a, ∑ c ∈ range 6, qq (ty ↑a) c * softCoulomb (1 / √(wid (on3 lv (ce (x x_1))) + vw c)) ‖x x_1 - R a‖ - ∑ x_1, 1 / √(2 * Real.pi * wid (on3 lv (ce (x x_1))))
  --> B : ∑ x_1, ∑ x_2 < x_1, softCoulomb (1 / √(wid (on3 lv (ce (x x_1))) + wid (on3 lv (ce (x x_2))))) ‖x x_1 - x x_2‖ + ∑ x_1, ∑ x_2 < x_1, ∑ a, wp (ty ↑a) (R a) (x x_1) (x x_2) ≤ ∑ i, ∑ i_1 < i, 1 / ‖x i - x i_1‖
  --> ⊢ 11 * ee + CC + (∑ x_1, ∑ a, vv (ty ↑a) ‖x x_1 - R a‖ - ∑ x_1, 200 * ∑ k, BF k (x x_1)) + … ≤ ∑ x_1, ∑ j < x_1, 1 / ‖x x_1 - x j‖ - ∑ x_1, ∑ x_2, ↑(zz (ty ↑x_2)) / ‖x x_1 - R x_2‖ + nuclearRepulsion …
  linarith
end
end W
end

-- Module Fi
section
namespace W
open QM Finset Numerics
noncomputable section
def TH (t : ℕ) (c x : Space) := th t (idx t ‖x-c‖)
def VV (t : ℕ) (c x : Space) := vv t ‖x-c‖
@[fun_prop] lemma sTH (t c) : Slow (TH t c) := (idx_sp t c).slow (th t)
@[fun_prop] lemma wVV (t c) : Weight (VV t c) := by
  have := ((idx_sp t c).slow (sv t)).weight.sub ((show Weight fun x => ‖x-c‖⁻¹ by fun_prop).slow_mul ((idx_sp t c).slow (zi t)))
  --> this : Weight fun x => sv t (idx t ‖x - c‖) - zi t (idx t ‖x - c‖) * ‖x - c‖⁻¹
  exact this
@[fun_prop] lemma wBF (k) : Weight (BF k) := by
  have S {g : Space → Space} (m : Measurable g) : Slow fun x => FL x (g x) := (ce_fr.pair (ce_fr.pre m)).slow fun q => on3 (on3 fl q.1) q.2
  unfold BF
  --> ⊢ Weight fun x => FL x (x + (1 / 20) • unit k) + FL x (x - (1 / 20) • unit k)
  exact ((S (by fun_prop)).add (S (by fun_prop))).weight
def VT (R : Fin 5 → Space) (x : Space) := ∑ a : Fin 5, VV (ty a) (R a) x-200*∑ k, BF k x
lemma wVT (R) : Weight (VT R) := by unfold VT; /-> ⊢ Weight fun x => ∑ a, VV (ty ↑a) (R a) x - 200 * ∑ k, BF k x -/ fun_prop
lemma seg (k) (x : Space) {s : ℝ} (h : s ∈ Set.Icc 0 (1/20)) : ce (x+s•unit k)=ce x ∨ ce (x+s•unit k)=ce (x+(1/20:ℝ)•unit k) := by
  have A (k x) : ci k (x+s)=ci k x ∨ ci k (x+s)=ci k (x+1/20) := by
    have a : ⌊20*x+off k/50⌋₊=⌊20*(x+1/20)+off k/50⌋₊-1 := by rw [←flo]; congr 1; ring
    have b : ⌊20*x+off k/50⌋₊ ≤ ⌊20*(x+s)+off k/50⌋₊ := Nat.floor_mono (by linarith [h.1])
    have c : ⌊20*(x+s)+off k/50⌋₊ ≤ ⌊20*(x+1/20)+off k/50⌋₊ := Nat.floor_mono (by linarith [h.2])
    unfold ci; /-> ⊢ min ⌊20 * (x + s) + ↑(off k) / 50⌋₊ (2 * hN k - 1) = min ⌊20 * x + ↑(off k) / 50⌋₊ (2 * hN k - 1) ∨ min ⌊20 * (x + s) + ↑(off k) / 50⌋₊ (2 * hN k - 1) = min ⌊20 * (x + 1 / 20) + ↑(off k) / 50⌋₊ (2 * hN k - 1) -/ omega
  simp only [one_div] at A
  --> A : ∀ (k : ℕ) (x : ℝ), ci k (x + s) = ci k x ∨ ci k (x + s) = ci k (x + 20⁻¹)
  fin_cases k <;> simp [ce,unit,A]
variable (HR : Rad.Facts) (G : Gl.Facts) {R : Fin 5 → Space} (hR : ∀ a, ‖R a-sites a‖ ≤ 0.15)
include HR G hR
lemma one {u} (h : Test u) : 0 ≤ (∫ x, 1*gradSq u x)/2+(∫ x, VT R x*u x^2)+∑ a : Fin 5, ∑ l ∈ range 4, ∑ m ∈ Icc (-l:ℤ) l, ∑ k ∈ range 12, cM (ty a) l k*((∫ x, md (ty a) (R a) l m (iA k) x*u x)*∫ x, md (ty a) (R a) l m (iB k) x*u x) := by
  obtain ⟨θ,e⟩ : ∃ θ, θ=fun x => 1-∑ a : Fin 5, TH (ty a) (R a) x := ⟨_,rfl⟩
  have s : Slow θ := by rw [e]; /-> ⊢ Slow fun x => 1 - ∑ a, TH (ty ↑a) (R a) x -/ fun_prop
  have T (x) : on3 gT (ce x) ≤ θ x := by
    rw [e,on3,gT,sum_range]; /-> ⊢ 1 - ∑ i, tT (ty ↑i) (mi (↑i) (ce x).1 (ce x).2.1 (ce x).2.2) ≤ (fun x => 1 - ∑ a, TH (ty ↑a) (R a) x) x -/ exact sub_le_sub_left (sum_le_sum fun a _ => (tab HR G hR a x).2.1) _
  have B (k) : ∫ x, BF k x*u x^2 ≤ (1/20)^2*∫ x, θ x*pd (unit k) u x^2 :=
    barta h s (unit k) (h:=1/20) (by norm_num) ce_fr (on3 gT) (on3 ph) (fun x => (loc HR G hR x).1) (fun x => (loc HR G hR x).2.1) fun x s hs => le_trans (by rcases seg k x hs with e|e <;> rw [e] <;> simp) (T _)
  have IV {v} (w : Weight v) : Integrable fun x => v x*u x^2 := by fun_prop
  have I1 (t c) : Integrable fun x => TH t c x*(gradSq u x/2) := by unfold gradSq; /-> ⊢ Integrable (fun x => TH t c x * ((∑ k, pd (unit k) u x ^ 2) / 2)) volume -/ fun_prop
  have I2 (k) : Integrable fun x => θ x*pd (unit k) u x^2 := by fun_prop
  have A := sum_nonneg fun a (_ : a ∈ univ) => (getRF HR (ty3 a)).one h (R a)
  --> A : 0 ≤ ∑ i, ((∫ (x : Space), th (ty ↑i) (idx (ty ↑i) ‖x - R i‖) * (gradSq u x / 2) + vv (ty ↑i) ‖x - R i‖ * u x ^ 2) + ∑ l ∈ range 4, ∑ m ∈ Icc (-↑l) ↑l, ∑ k ∈ range 12, cM (ty ↑i) l k * ((∫ (x : Space), md (ty ↑i) (R i) l m (iA k) x * u x) * ∫ (x : Space), md (ty ↑i) (R i) l m (iB k) x * u x))
  have E (t c) : (∫ x, th t (idx t ‖x-c‖)*(gradSq u x/2)+vv t ‖x-c‖*u x^2)=_ := integral_add (I1 t c) (IV (wVV t c))
  --> E : ∀ (t : ℕ) (c : Space), ∫ (x : Space), th t (idx t ‖x - c‖) * (gradSq u x / 2) + vv t ‖x - c‖ * u x ^ 2 = (∫ (a : Space), th t (idx t ‖a - c‖) * (gradSq u a / 2)) + ∫ (a : Space), vv t ‖a - c‖ * u a ^ 2
  simp only [E,sum_add_distrib] at A
  --> A : 0 ≤ ((∑ x, ∫ (a : Space), th (ty ↑x) (idx (ty ↑x) ‖a - R x‖) * (gradSq u a / 2)) + ∑ x, ∫ (a : Space), vv (ty ↑x) ‖a - R x‖ * u a ^ 2) + ∑ x, ∑ l ∈ range 4, ∑ m ∈ Icc (-↑l) ↑l, ∑ k ∈ range 12, cM (ty ↑x) l k * ((∫ (x_1 : Space), md (ty ↑x) (R x) l m (iA k) x_1 * u x_1) * ∫ (x_1 : Space), md (ty ↑x) (R x) l m (iB k) x_1 * u x_1)
  have V : ∫ x, VT R x*u x^2=(∑ a : Fin 5, ∫ x, VV (ty a) (R a) x*u x^2)-200*∑ k, ∫ x, BF k x*u x^2 := by
    rw [←integral_finsetSum _ fun _ _ => IV (wVV _ _),←integral_finsetSum _ fun _ _ => IV (wBF _),←integral_const_mul,←integral_sub (by fun_prop) (by fun_prop)]
    --> ⊢ ∫ (x : Space), VT R x * u x ^ 2 = ∫ (a : Space), ∑ i, VV (ty ↑i) (R i) a * u a ^ 2 - 200 * ∑ i, BF i a * u a ^ 2
    simp only [VT,sub_mul,mul_assoc,sum_mul]
  have K : (∫ x, 1*gradSq u x)/2=(∑ a : Fin 5, ∫ x, TH (ty a) (R a) x*(gradSq u x/2))+(∑ k, ∫ x, θ x*pd (unit k) u x^2)/2 := by
    rw [←integral_finsetSum _ fun _ _ => I1 _ _,←integral_finsetSum _ fun _ _ => I2 _,←integral_div,←integral_div,←integral_add (integrable_finset_sum _ fun _ _ => I1 _ _) (by fun_prop)]
    --> ⊢ ∫ (a : Space), 1 * gradSq u a / 2 = ∫ (a : Space), ∑ i, TH (ty ↑i) (R i) a * (gradSq u a / 2) + (∑ i, θ a * pd (unit i) u a ^ 2) / 2
    congr 1; funext x; simp only [←sum_mul,←mul_sum,e,gradSq]; /-> x : Space  ⊢ (1 * ∑ k, pd (unit k) u x ^ 2) / 2 = (∑ i, TH (ty ↑i) (R i) x) * ((∑ k, pd (unit k) u x ^ 2) / 2) + ((1 - ∑ i, TH (ty ↑i) (R i) x) * ∑ k, pd (unit k) u x ^ 2) / 2 -/ ring
  rw [K,V,Fin.sum_univ_three,Fin.sum_univ_three]; unfold TH VV; /-> ⊢ 0 ≤ (∑ a, ∫ (x : Space), th (ty ↑a) (idx (ty ↑a) ‖x - R a‖) * (gradSq u x / 2)) + (((∫ (x : Space), θ x * pd (unit 0) u x ^ 2) + ∫ (x : Space), θ x * pd (unit 1) u x ^ 2) + ∫ (x : Space), θ x * pd (unit 2) u x ^ 2) / 2 + ((∑ a, ∫ (x : Space), vv (ty ↑a) ‖x - R a‖ * u x ^ 2) - 200 * (((∫ (x : Space), BF 0 x * u x ^ 2) + ∫ (x : Space), BF 1 x * u x ^ 2) + ∫ (x : Space), BF 2 x * u x ^ 2)) + … -/ linarith [B 0,B 1,B 2]
lemma low (HP : Pa.Facts) : lower ≤ energyAt R := by
  have : (![4,3,3,1,1] : Fin 5 → ℝ)=fun a : Fin 5 => (zz (ty a):ℝ) := by funext a; /-> a : Fin (Nat.succ 4)  ⊢ ![4, 3, 3, 1, 1] a = ↑(zz (ty ↑a)) -/ fin_cases a <;> simp [zz,ty]
  rw [energyAt,this,surface]
  --> ⊢ lower ≤ (molecule 11 6 (List.ofFn fun a => (↑(zz (ty ↑a)), R a))).groundEnergy
  refine (regular_molecule _ _ _).le_groundEnergy_iff_states.2 ?_
  --> ⊢ ∀ (ψ : (Fin 11 → Space) → ℝ), ….IsState ψ → lower ≤ (molecule 11 6 (List.ofFn fun a => (↑(zz (ty ↑a)), R a))).energy ψ
  rintro ψ ⟨a,b,p,n⟩
  --> ψ : (Fin 11 → Space) → ℝ;  a : ContDiff ℝ (↑⊤) ψ;  b : HasCompactSupport ψ
  --> p : (molecule 11 6 (List.ofFn fun a => (↑(zz (ty ↑a)), R a))).Allowed ψ
  --> n : ∫ (x : Fin 11 → Space), ψ x ^ 2 = 1
  have h : Test ψ := ⟨a,b⟩
  have r := h.trial.rapid
  --> r : Rapid ψ
  have H (a) := getRF HR (ty3 a)
  --> H : ∀ (a : Fin 5), RF (ty ↑a)
  have L (i : Fin 11) := ((lifts_gradSq h i (Weight.const 1)).div_const 2).add ((Slice.one i).lifts_mean r (wVT R)) |>.add
    (Slice.Lifts.sum univ fun (a : Fin 5) _ => Slice.Lifts.sum (range 4) fun l _ => Slice.Lifts.sum (Icc (-l:ℤ) l) fun m _ => Slice.Lifts.sum (range 12) fun k _ => ((Slice.one i).lifts_overlaps r ((H a).rap (R a) l m (iA k)).weight ((H a).rap (R a) l m (iB k)).weight).const_mul (cM (ty a) l k))
  have A (i : Fin 11) : 0 ≤ (∫ x, 1*gradSqOf i ψ x)/2+(∫ x, VT R (x i)*ψ x^2)+∑ a : Fin 5, ∑ l ∈ range 4, ∑ m ∈ Icc (-l:ℤ) l, ∑ k ∈ range 12, cM (ty a) l k*rdm₁ ψ i (md (ty a) (R a) l m (iA k)) (md (ty a) (R a) l m (iB k)) := by
    have := (integral_nonneg fun x => one HR G hR ((Slice.one i).test h x)).trans_eq (L i).2
    --> this : 0 ≤ ((∫ (x : Config 11), 1 * gradSqOf i ψ x) / 2 + ∫ (x : Config 11), VT R ((Slice.one i).get x) * ψ x ^ 2) + ∑ a, ∑ a_1 ∈ range 4, ∑ a_2 ∈ Icc (-↑a_1) ↑a_1, ∑ a_3 ∈ range 12, cM (ty ↑a) a_1 a_3 * (Slice.one i).rdm ψ (md (ty ↑a) (R a) a_1 a_2 (iA a_3)) (md (ty ↑a) (R a) a_1 a_2 (iB a_3))
    simpa using this
  have A := sum_nonneg fun i (_ : i ∈ univ) => A i
  --> A : 0 ≤ ∑ i, (… + …)
  have B := sum_le_sum fun a (_ : a ∈ univ) => pairs (H a) (getPF HP (ty3 a)) (R a) h p n
  --> B : ∑ i, (∑ l ∈ range 4, ∑ m ∈ Icc (-↑l) ↑l, ∑ k ∈ range 12, cM (ty ↑i) l k * ∑ i_1, rdm₁ ψ i_1 (md (ty ↑i) (R i) l m (iA k)) (md (ty ↑i) (R i) l m (iB k)) + eA (ty ↑i)) ≤ ∑ i, ∑ i_1, ∑ j < i_1, ∫ (x : Config 11), wp (ty ↑i) (R i) (x i_1) (x j) * ψ x ^ 2
  have cm {ι : Type} (s : Finset ι) (f : ι → Fin 11 → ℝ) : ∑ a ∈ s, ∑ i, f a i=∑ i, ∑ a ∈ s, f a i := sum_comm
  simp only [sum_add_distrib] at A B
  --> A : 0 ≤ (∑ x, (∫ (x_1 : Config 11), 1 * gradSqOf x ψ x_1) / 2 + ∑ x, ∫ (x_1 : Fin 11 → Space), VT R (x_1 x) * ψ x_1 ^ 2) + ∑ x, ∑ a, ∑ l ∈ range 4, ∑ m ∈ Icc (-↑l) ↑l, ∑ k ∈ range 12, cM (ty ↑a) l k * rdm₁ ψ x (md (ty ↑a) (R a) l m (iA k)) (md (ty ↑a) (R a) l m (iB k))
  --> B : ∑ x, ∑ l ∈ range 4, ∑ m ∈ Icc (-↑l) ↑l, ∑ k ∈ range 12, cM (ty ↑x) l k * ∑ i, rdm₁ ψ i (md (ty ↑x) (R x) l m (iA k)) (md (ty ↑x) (R x) l m (iB k)) + ∑ x, eA (ty ↑x) ≤ …
  conv at B => lhs; simp only [mul_sum,cm]
  --> B : ∑ i, ∑ a, ∑ a_1 ∈ range 4, ∑ a_2 ∈ Icc (-↑a_1) ↑a_1, ∑ a_3 ∈ range 12, cM (ty ↑a) a_1 a_3 * rdm₁ ψ i (md (ty ↑a) (R a) a_1 a_2 (iA a_3)) (md (ty ↑a) (R a) a_1 a_2 (iB a_3)) + ∑ x, eA (ty ↑x) ≤ …
  have w := (regular_molecule 11 6 (List.ofFn fun a : Fin 5 => ((zz (ty a):ℝ),R a))).weight
  --> w : Weight (molecule 11 6 (List.ofFn fun a => (↑(zz (ty ↑a)), R a))).potential
  have I0 : Integrable fun x => (11*ee+CC)*ψ x^2 := by fun_prop
  have I1 (i : Fin 11) : Integrable fun x : Config 11 => VT R (x i)*ψ x^2 := (((wVT R).comp (Slice.one i).onto).mul_rapid (r.pow 2)).integrable
  have I2 (a : Fin 5) (i j : Fin 11) := ((wpW (ty a) (R a) i j).mul_rapid (r.pow 2)).integrable
  --> I2 : ∀ (a : Fin 5) (i j : Fin 11), Integrable (fun x => wp (ty ↑a) (R a) (x i) (x j) * ψ x ^ 2) volume
  have I3 (a i) := integrable_finset_sum (Iio i) fun j _ => I2 a i j
  --> I3 : ∀ (a : Fin 5) (i : Fin 11), Integrable (fun a_1 => ∑ i_1 < i, wp (ty ↑a) (R a) (a_1 i) (a_1 i_1) * ψ a_1 ^ 2) volume
  have I4 (a) := integrable_finset_sum univ fun i _ => I3 a i
  --> I4 : ∀ (a : Fin 5), Integrable (fun a_1 => ∑ i, ∑ i_1 < i, wp (ty ↑a) (R a) (a_1 i) (a_1 i_1) * ψ a_1 ^ 2) volume
  have I5 := integrable_finset_sum univ fun a _ => I4 a
  --> I5 : Integrable (fun a => ∑ i, ∑ i_1, ∑ i_2 < i_1, wp (ty ↑i) (R i) (a i_1) (a i_2) * ψ a ^ 2) volume
  have I6 := integrable_finset_sum univ fun a _ => I1 a
  --> I6 : Integrable (fun a => ∑ i, VT R (a i) * ψ a ^ 2) volume
  have P := integral_mono_ae ((I0.fun_add I6).fun_add I5) (w.mul_rapid (r.pow 2)).integrable (ae_distinct.mono fun x hx => by
    --> x : Config 11;  hx : ∀ (i j : Fin 11), i ≠ j → x i ≠ x j
    --> ⊢ (fun i => (11 * ee + CC) * ψ i ^ 2 + ∑ i_1, VT R (i i_1) * ψ i ^ 2 + ∑ i_1, ∑ i_2, ∑ i_3 < i_2, wp (ty ↑i_1) (R i_1) (i i_2) (i i_3) * ψ i ^ 2) x ≤ (fun x => ….potential x * ψ x ^ 2) x
    simpa only [add_mul,sum_mul,VT,VV] using mul_le_mul_of_nonneg_right (pot HR G hR x hx) (sq_nonneg (ψ x)))
  --> P : ∫ (x : Fin 11 → Space), (11 * ee + CC) * ψ x ^ 2 + ∑ i, VT R (x i) * ψ x ^ 2 + ∑ i, ∑ i_1, ∑ i_2 < i_1, wp (ty ↑i) (R i) (x i_1) (x i_2) * ψ x ^ 2 ≤ ∫ (x : Fin 11 → Space), (molecule 11 6 (List.ofFn fun a => (↑(zz (ty ↑a)), R a))).potential x * ψ x ^ 2
  rw [integral_add (I0.fun_add I6) I5,integral_add I0 I6,integral_const_mul,n,integral_finsetSum _ fun i _ => I1 i,integral_finsetSum _ fun i _ => I4 i] at P
  --> P : ((11 * ee + CC) * 1 + ∑ i, ∫ (a : Config 11), VT R (a i) * ψ a ^ 2) + ∑ i, ∫ (a : Config 11), ∑ i_1, ∑ i_2 < i_1, wp (ty ↑i) (R i) (a i_1) (a i_2) * ψ a ^ 2 ≤ …
  simp only [fun a => integral_finsetSum univ fun i _ => I3 a i,fun a i => integral_finsetSum (Iio i) fun j _ => I2 a i j] at P
  --> P : … + ∑ x, ∑ x_1, ∑ i < x_1, ∫ (a : Config 11), wp (ty ↑x) (R x) (a x_1) (a i) * ψ a ^ 2 ≤ …
  have F : lower ≤ 11*ee+∑ a ∈ range 5, eA (ty a)+CC := G.2.2.2.2.2.2.2.1
  rw [sum_range] at F
  --> F : lower ≤ 11 * ee + ∑ i, eA (ty ↑i) + CC
  rw [energy_eq w h.trial]
  --> ⊢ lower ≤ ∑ i, (∫ (x : Config 11), gradSqOf i ψ x) / (2 * ….mass i) + ∫ (x : Fin 11 → Space), (molecule 11 6 (List.ofFn fun a => (↑(zz (ty ↑a)), R a))).potential x * ψ x ^ 2
  have m (l i) : (molecule 11 6 l).mass i=1 := rfl
  simp only [m,mul_one,one_mul] at A ⊢
  --> A : 0 ≤ (∑ x, (∫ (x_1 : Config 11), gradSqOf x ψ x_1) / 2 + …) + …
  --> ⊢ lower ≤ ∑ x, (∫ (x_1 : Config 11), gradSqOf x ψ x_1) / 2 + …
  linarith
end
end W
end

-- Module Main
def Main.Facts : Prop :=
  ((-(35.09846 : ℝ)) ≤ (Numerics.«lower»)) ∧
  ((Numerics.«upper») ≤ (-(30.51397 : ℝ))) ∧
  True
theorem Facts.Rad (h : _root_.Facts) : Rad.Facts :=
  ⟨h.1, trivial⟩
theorem Facts.Pa (h : _root_.Facts) : Pa.Facts :=
  ⟨h.2.1, trivial⟩
theorem Facts.Up (h : _root_.Facts) : Up.Facts :=
  ⟨h.2.2.1, h.2.2.2.1, h.2.2.2.2.1, h.2.2.2.2.2.1, trivial⟩
theorem Facts.Gl (h : _root_.Facts) : Gl.Facts := …  -- left out, as it's much like another proof
theorem Facts.Main (h : _root_.Facts) : Main.Facts :=
  ⟨h.2.2.2.2.2.2.2.2.2.2.2.2.2.2.2.1, h.2.2.2.2.2.2.2.2.2.2.2.2.2.2.2.2.1, trivial⟩
section
theorem main : Facts → Claim (-35.09846) ∧ ¬Claim (-30.51397) := by
  intro h
  --> h : Facts
  obtain ⟨R,r,u⟩ := W.upp h.Up
  --> R : Fin 5 → Space;  r : ∀ (a : Fin 5), ‖R a - sites a‖ ≤ 0.15;  u : energyAt R < Numerics.upper
  have b : Numerics.lower ∈ lowerBounds (energyAt '' {R | ∀ a, ‖R a - sites a‖ ≤ 0.15}) := by
    rintro _ ⟨S,s,rfl⟩; /-> S : Fin 5 → Space;  s : S ∈ {R | ∀ (a : Fin 5), ‖R a - sites a‖ ≤ 0.15}  ⊢ Numerics.lower ≤ energyAt S -/ exact W.low h.Rad h.Gl s h.Pa
  have l : Numerics.lower ≤ quantity := le_csInf ⟨_,R,r,rfl⟩ b
  have v : quantity ≤ energyAt R := csInf_le ⟨_,b⟩ ⟨R,r,rfl⟩
  obtain ⟨p,q,-⟩ := h.Main
  --> p : -35.09846 ≤ Numerics.lower;  q : Numerics.upper ≤ -30.51397
  unfold Claim
  --> ⊢ -35.09846 ≤ quantity ∧ ¬-30.51397 ≤ quantity
  exact ⟨by linarith,by linarith⟩
end
```
